# BeLi₂H₂⁺ near a given geometry: bounds proved in Lean

## Problem

I want rigorous lower and upper bounds on the minimum of the ground-state energy of BeLi₂H₂⁺ (11 electrons), in hartree, over all geometries in which every nucleus is within 0.15 bohr of its position in the Lean file below. The Hamiltonian is the nonrelativistic Coulomb one, with point nuclei clamped at each geometry, and the energy includes their repulsion.

## Result

The exact value is between -37.0463 and -30.5126. The bounds differ by 18% of the size of the lower one.

## The claim in Lean 4

```lean
import Mathlib

open MeasureTheory

abbrev Space := EuclideanSpace ℝ (Fin 3)

/-- `N` quantum particles: their masses, their potential energy, and a condition on their wave function. -/
structure Particles (N : ℕ) where
  mass : Fin N → ℝ
  potential : (Fin N → Space) → ℝ
  Allowed : ((Fin N → Space) → ℝ) → Prop

def Particles.IsState {N : ℕ} (S : Particles N) (ψ : (Fin N → Space) → ℝ) : Prop :=
  ContDiff ℝ (⊤ : ℕ∞) ψ ∧ HasCompactSupport ψ ∧ S.Allowed ψ ∧ ∫ x, ψ x ^ 2 = 1

noncomputable def kinetic {N : ℕ} (mass : Fin N → ℝ) (ψ : (Fin N → Space) → ℝ)
    (x : Fin N → Space) : ℝ :=
  ∑ i, ∑ k, fderiv ℝ ψ x (Pi.single i (EuclideanSpace.single k 1)) ^ 2 / (2 * mass i)

noncomputable def Particles.energy {N : ℕ} (S : Particles N) (ψ : (Fin N → Space) → ℝ) : ℝ :=
  ∫ x, (kinetic S.mass ψ x + S.potential x * ψ x ^ 2)

noncomputable def Particles.groundEnergy {N : ℕ} (S : Particles N) : ℝ :=
  sInf (S.energy '' {ψ | S.IsState ψ})

/-- The Pauli principle for electrons, of which the first `up` have spin up and the rest spin down. -/
def Pauli {N : ℕ} (up : ℕ) (ψ : (Fin N → Space) → ℝ) : Prop :=
  ∀ i j : Fin N, i ≠ j → (i.val < up ↔ j.val < up) → ∀ x, ψ (x ∘ Equiv.swap i j) = -ψ x

/-- The Coulomb energy of electrons at `x`, among nuclei given as (charge, position). -/
noncomputable def coulomb {N : ℕ} (nuclei : List (ℝ × Space)) (x : Fin N → Space) : ℝ :=
  ∑ i, ((∑ j ∈ Finset.Iio i, 1 / ‖x i - x j‖) - (nuclei.map fun n => n.1 / ‖x i - n.2‖).sum)

/-- The Coulomb repulsion of the nuclei, with each pair counted once. -/
noncomputable def nuclearRepulsion : List (ℝ × Space) → ℝ
  | [] => 0
  | n :: rest => (rest.map fun m => n.1 * m.1 / ‖n.2 - m.2‖).sum + nuclearRepulsion rest

/-- `N` electrons, `up` of them with spin up, among fixed nuclei. -/
noncomputable def molecule (N up : ℕ) (nuclei : List (ℝ × Space)) : Particles N where
  mass _ := 1
  potential x := coulomb nuclei x + nuclearRepulsion nuclei
  Allowed := Pauli up

/-- The same particles, with a further condition on their wave function. -/
def Particles.restrict {N : ℕ} (S : Particles N) (P : ((Fin N → Space) → ℝ) → Prop) : Particles N :=
  { S with Allowed := fun ψ => S.Allowed ψ ∧ P ψ }

/-- The same particles, with `V` added to their potential energy. -/
def Particles.perturb {N : ℕ} (S : Particles N) (V : (Fin N → Space) → ℝ) : Particles N :=
  { S with potential := fun x => S.potential x + V x }

/-- The energy levels, by the min-max principle. They are counted from 0, with multiplicity. -/
noncomputable def Particles.level {N : ℕ} (S : Particles N) (k : ℕ) : ℝ :=
  sInf {E | ∃ ψ : Fin (k + 1) → (Fin N → Space) → ℝ, ∀ c : Fin (k + 1) → ℝ, ∑ a, c a ^ 2 = 1 →
    S.IsState (∑ a, c a • ψ a) ∧ S.energy (∑ a, c a • ψ a) ≤ E}

noncomputable def mean {N : ℕ} (f ψ : (Fin N → Space) → ℝ) : ℝ :=
  ∫ x, f x * ψ x ^ 2

/-- The value of `A` in the ground state, or its least value if there are several: the lower limit of
`A ψ` as the energy of `ψ` tends to the lowest. -/
noncomputable def Particles.groundValue {N : ℕ} (S : Particles N) (A : ((Fin N → Space) → ℝ) → ℝ) : ℝ :=
  sSup {a | ∃ ε > 0, ∀ ψ, S.IsState ψ → S.energy ψ ≤ S.groundEnergy + ε → a ≤ A ψ}

/-- The ground-state energy with nuclei of the given charges at `R`. -/
noncomputable def surface (N up : ℕ) {M : ℕ} (charges : Fin M → ℝ) (R : Fin M → Space) : ℝ :=
  (molecule N up (List.ofFn fun a => (charges a, R a))).groundEnergy

noncomputable def energyAt : (Fin 5 → Space) → ℝ :=
  surface 11 6 ![4, 3, 3, 1, 1]

noncomputable def sites : Fin 5 → Space :=
  ![!₂[0, 0, 0.542], !₂[0, 4.444, -0.899], !₂[0, -4.444, -0.899],
    !₂[0, -2.363, 1.612], !₂[0, 2.363, 1.612]]

noncomputable def quantity : ℝ :=
  sInf (energyAt '' {R | ∀ a, ‖R a - sites a‖ ≤ 0.15})

def Claim (bound : ℝ) : Prop :=
  bound ≤ quantity
```

## Numerical facts

These assertions were checked in ball arithmetic. The proof assumes them, as the proposition `Facts` about exact real numbers, with their definitions in the namespace `Numerics`. A body of `...` stands for an array in the certificate.

```python
# Left out here: 87 repetitive lines, which define qm_gauss_derivative, qm_gauss_coefficient, qm_boys_down, qm_hermite_coulomb, qm_expansion, qm_product, qm_overlap, qm_slopes, qm_triple, qm_cell, qm_below_gaussian, qm_below_shell and more.

def co(k: Nat, b: Nat, j: Nat) -> Real: ...
def ex(k: Nat, b: Nat, j: Nat) -> Real: ...
def nn(k: Nat) -> Nat: ...
def par(k: Nat) -> Real: ...
def qq(a: Nat, j: Nat) -> Real: ...
def vv(j: Nat) -> Real: ...
def uu(a: Nat, i: Nat) -> Real: ...
def zz(a: Nat) -> Real:
    return real(4) if a == 0 else real(3) if a < 3 else real(1)
assert all(0.03 <= ex(k,b,j) for k in range(5) for b in range(15) for j in range(nn(k)))
assert 0 < par(0)
assert all(0 < vv(j) for j in range(5))
assert all(0.00001 <= uu(a,i) and uu(a,i) <= 2 for a in range(5) for i in range(30001))
def tl(m: Nat, a: Real, r: Real, R: Real) -> Real:
    return r**m * exp(-max(a*r**2,a*R**2)) if r < R else 0
def th(m: Nat, a: Real, r: Real, R: Real) -> Real:
    return R**m * exp(-min(a*r**2,a*R**2)) if r < R else 0.000000001
def gl(k: Nat, b: Nat, p: Nat, m: Nat, r: Real, R: Real) -> Real:
    return sum(co(k,b,j)*ex(k,b,j)**p * (tl(m,ex(k,b,j),r,R) if 0 <= co(k,b,j)*ex(k,b,j)**p else th(m,ex(k,b,j),r,R)) for j in range(nn(k)))
def gh(k: Nat, b: Nat, p: Nat, m: Nat, r: Real, R: Real) -> Real:
    return sum(co(k,b,j)*ex(k,b,j)**p * (th(m,ex(k,b,j),r,R) if 0 <= co(k,b,j)*ex(k,b,j)**p else tl(m,ex(k,b,j),r,R)) for j in range(nn(k)))
def sf(m: Real, r: Real) -> Real:
    return 2*m/sqrt(pi) if r == 0 else erf(m*r)/r
def sl(c: Real, s: Real, r: Real, R: Real) -> Real:
    return c * ((sf(1/sqrt(s),R) if r < R else 0) if 0 <= c else sf(1/sqrt(s),r))

def cen(b: Nat, k: Nat) -> Nat: ...
def ml(a: Real, b: Real, c: Real, d: Real) -> Real:
    return min(min(a*c,a*d),min(b*c,b*d))
def mh(a: Real, b: Real, c: Real, d: Real) -> Real:
    return max(max(a*c,a*d),max(b*c,b*d))
def sh(a: Real, b: Real) -> Real:
    return max(a*a,b*b)
def xl(a: Nat, r: Real, R: Real) -> Real:
    l = gl(0,a,0,0,r,R)
    h = gh(0,a,0,0,r,R)
    return zz(a)*ml(l,h,l,h) + gl(1,a,0,0,r,R) - zz(a)
def dv(p: Real, r: Real, R: Real) -> Real:
    return (p/R if r < R else 0) if 0 <= p else p/r
def fl(a: Nat, u: Real, r: Real, R: Real) -> Real:
    l = gl(0,a,0,0,r,R)
    h = gh(0,a,0,0,r,R)
    return (dv(xl(a,r,R),r,R) + sum(sl(qq(a,j),par(0)+vv(j),r,R) for j in range(5))
      + ml(l,h,2*gl(0,a,2,2,r,R)-3*gh(0,a,1,0,r,R),2*gh(0,a,2,2,r,R)-3*gl(0,a,1,0,r,R))
      - zz(a)**2/8*sh(l,h) - gh(1,a,1,1,r,R) + 3/2*gl(2,a,0,0,r,R) - gh(2,a,1,2,r,R)
      - sh(gl(1,a,0,0,r,R)+gl(2,a,0,1,r,R),gh(1,a,0,0,r,R)+gh(2,a,0,1,r,R))/u/2)
def low(t: Nat, b: Nat, i: Nat, r: Real, R: Real) -> Real:
    return ((fl(b,uu(b,i),r,R) if b < 5 else 0) if t == 0 else
      (-(sh(gl(0,b,0,0,r,R),gh(0,b,0,0,r,R))+uu(b,i)) if b < 5 else 0) if t == 1 else
      gl(3,b,0,0,r,R) if t == 2 else -gh(3,b,0,0,r,R) if t == 3 else 3*gl(3,b,0,0,r,R)-2*gh(3,b,1,2,r,R))
def subd(d: Nat, t: Nat, b: Nat, i: Nat, r: Real, h: Real) -> Real:
    return low(t,b,i,r,r+h) if d == 0 else min(subd(d-1,t,b,i,r,h/2),subd(d-1,t,b,i,r+h/2,h/2))
def dep(t: Nat, i: Nat) -> Nat:
    return (9 if i < 100 else 7 if i < 700 else 6 if i < 2000 else 3 if i < 4000 else 0) if t == 0 else (4 if i < 2500 else 0)
assert all(0 <= xl(a,0,1/500/2**9) for a in range(5))
@table(30001,5,15)
def base(i: Nat, t: Nat, b: Nat) -> Real:
    return subd(dep(t,i),t,b,i,i/500,1/500) if i < 30000 else low(t,b,i,60,0)
@table(15,5,15,30001)
def tab(k: Nat, t: Nat, b: Nat, i: Nat) -> Real:
    return base(i,t,b) if k == 0 else min(tab(k-1,t,b,i),tab(k-1,t,b,min(i+2**(k-1),30000)))
def lev(k: Nat, n: Nat) -> Nat:
    return 0 if k == 0 else lev(k-1,n) if n < 2**k else k
@table(30001)
def levt(n: Nat) -> Nat:
    return lev(14,n)
def qry(t: Nat, b: Nat, l: Nat, h: Nat) -> Real:
    k = levt(h-l)
    return min(tab(k,t,b,l),tab(k,t,b,h+1-2**k))
def isq(k: Nat, s: Nat, g: Nat, n: Nat) -> Nat:
    return g if k == 0 else isq(k-1,s//2,g+s if (g+s)*(g+s) <= n else g,n)
def dn(x: Nat, s: Nat, c: Nat) -> Nat:
    return (x-c)+(c-(x+s))
def df(x: Nat, s: Nat, c: Nat) -> Nat:
    return max(x+s-c,c-x)
def il(b: Nat, x: Nat, y: Nat, z: Nat, s: Nat) -> Nat:
    return min(isq(16,32768,0,dn(x,s,cen(b,0))**2+dn(y,s,cen(b,1))**2+dn(z,s,cen(b,2))**2),61000)
def ih(b: Nat, x: Nat, y: Nat, z: Nat, s: Nat) -> Nat:
    return min(isq(16,32768,0,df(x,s,cen(b,0))**2+df(y,s,cen(b,1))**2+df(z,s,cen(b,2))**2),61000)
def ix(n: Nat) -> Nat:
    return min(n//2,30000)
def verdict(f: Real, w: Real, d: Real, g: Real) -> Nat:
    return 0 if 0.000001 <= 1+w and g <= (1+w)*(2*(f-par(1))+d) else 1
def cell(x: Nat, y: Nat, z: Nat, s: Nat) -> Nat:
    @table(15)
    def l(b: Nat) -> Nat:
        return il(b,x,y,z,s)
    @table(15)
    def h(b: Nat) -> Nat:
        return ih(b,x,y,z,s)
    def Q(t: Nat, b: Nat, e: Nat) -> Real:
        return qry(t,b,ix(l(b)-e),ix(h(b)+e))
    @table(15)
    def A(b: Nat) -> Real:
        return Q(2,b,0)
    @table(15)
    def B(b: Nat) -> Real:
        return -Q(3,b,0)
    def g(k: Nat, p: Nat) -> Real:
        return sh(sum(ml(A(b),B(b),real(p)-cen(b,k),real(p+s)-cen(b,k)) for b in range(15)),sum(mh(A(b),B(b),real(p)-cen(b,k),real(p+s)-cen(b,k)) for b in range(15)))/1000000
    return verdict(sum(Q(0,b,150) for b in range(5)),sum(Q(1,b,150) for b in range(5)),sum(Q(4,b,0) for b in range(15)),g(0,x)+g(1,y)+g(2,z))
def tree(d: Nat, x: Nat, y: Nat, z: Nat) -> Nat:
    return 0 if cell(x,y,z,2**d) == 0 else 1 if d == 0 else (0 if
      tree(d-1,x,y,z) == 0 and tree(d-1,x,y,z+2**(d-1)) == 0 and tree(d-1,x,y+2**(d-1),z) == 0 and tree(d-1,x,y+2**(d-1),z+2**(d-1)) == 0 and
      tree(d-1,x+2**(d-1),y,z) == 0 and tree(d-1,x+2**(d-1),y,z+2**(d-1)) == 0 and tree(d-1,x+2**(d-1),y+2**(d-1),z) == 0 and tree(d-1,x+2**(d-1),y+2**(d-1),z+2**(d-1)) == 0 else 1)
assert verdict(sum(base(30000,0,b) for b in range(5)),sum(base(30000,1,b) for b in range(5)),sum(base(30000,4,b) for b in range(15)),3*sum(max(abs(gl(3,b,0,1,60,0)),abs(gh(3,b,0,1,60,0))) for b in range(15))**2) == 0
assert all(61000 <= cen(b,k) and cen(b,k) <= 70000 for b in range(15) for k in range(3))
assert all(tree(10,i*1024,(j//128)*1024,(j%128)*1024) == 0 for j in range(16384) for i in range(128))

def JJ(a: Nat) -> Real: ...
def ss(a: Nat) -> Real: ...
def ri(a: Real, z: Real) -> Real:
    return 4*pi*((1/(2*a)+z**2/(4*a**2))*(sqrt(pi)/(2*sqrt(a)))*exp(z**2/(4*a))*(1-erf(z/(2*sqrt(a))))-z/(4*a**2))
def ov(k: Nat, l: Nat, a: Nat, z: Real) -> Real:
    return sum(co(k,a,i)*co(l,a,j)*ri(ex(k,a,i)+ex(l,a,j),z) for i in range(nn(k)) for j in range(nn(l)))
def g2(p: Real, q: Real, b: Real) -> Real:
    return sqrt(pi/(q+b))**3*sqrt(pi/(p+q*b/(q+b)))**3
def cw(a: Nat) -> Real:
    return 3*zz(a)**5/(8*pi)
def AA(a: Nat) -> Real:
    return cw(a)*JJ(a)/(JJ(a)-cw(a)*ss(a)**2)
def nb(a: Nat) -> Real:
    return ov(0,0,a,2*zz(a))-2*ss(a)*ov(0,4,a,zz(a))+ss(a)**2*ov(4,4,a,0)+exp(-12)*ov(0,0,a,2*zz(a)-6)
assert all(1 <= ex(4,a,j) for a in range(3) for j in range(nn(4)))
assert all(-1 < ex(5,0,j) for j in range(nn(5)))
assert all(0 < gl(5,0,0,0,i/50000,(i+1)/50000) and (i+1)/50000 <= gl(5,0,0,0,i/50000,(i+1)/50000)*(1-erf(1/sqrt(par(0)+par(0))*((i+1)/50000))) for i in range(200001))
def qi(a: Nat) -> Real:
    return sum(co(5,0,m)*co(4,a,i)*co(4,a,j)*co(4,a,k)*co(4,a,l)*g2(ex(4,a,i)+ex(4,a,j),ex(4,a,k)+ex(4,a,l),ex(5,0,m)) for m in range(nn(5)) for i in range(nn(4)) for j in range(nn(4)) for k in range(nn(4)) for l in range(nn(4)))
assert all(JJ(a)*qi(a) <= 1 and ov(4,4,a,0) <= 1 and cw(a)*ss(a)**2 < JJ(a) for a in range(3))
assert 0 <= sum(co(5,0,j)*exp(-ex(5,0,j)*16) if co(5,0,j)*ex(5,0,j) <= 0 else 0 for j in range(nn(5)))
assert all(0 < co(5,0,j) or (co(5,0,j) <= 0 and 0 <= ex(5,0,j)) for j in range(nn(5)))

def nM() -> Nat: ...
def be(p: Nat) -> Real: ...
def bc(p: Nat, k: Nat) -> Real: ...
def nx(a: Nat, k: Nat) -> Real: ...
def oc(s: Nat, i: Nat, p: Nat) -> Real: ...
assert all(0 < be(p) for p in range(nM()))
def o1(p: Nat, q: Nat, k: Nat) -> Real:
    return qm_overlap(be(p),bc(p,k),0,be(q),bc(q,k),0)
@table(nM(),nM())
def oS(p: Nat, q: Nat) -> Real:
    return prod(o1(p,q,k) for k in range(3))
@table(nM(),nM())
def oK(p: Nat, q: Nat) -> Real:
    return prod(qm_product(be(p),bc(p,k),0,be(q),bc(q,k),0,0) for k in range(3))
@table(nM(),nM(),3)
def oP(p: Nat, q: Nat, k: Nat) -> Real:
    return (be(p)*bc(p,k)+be(q)*bc(q,k))/(be(p)+be(q))
def oV(p: Nat, q: Nat, a: Nat) -> Real:
    return 2*pi/(be(p)+be(q))*(oK(p,q)*boys(0,(be(p)+be(q))*sum((oP(p,q,k)-nx(a,k))**2 for k in range(3))))
def oH(p: Nat, q: Nat) -> Real:
    return sum(prod(qm_slopes(be(p),bc(p,j),0,be(q),bc(q,j),0) if j == k else o1(p,q,j) for j in range(3))/2 for k in range(3))-sum(zz(a)*oV(p,q,a) for a in range(5))
def oG(p: Nat, q: Nat, r: Nat, s: Nat) -> Real:
    a = be(p)+be(q)
    b = be(r)+be(s)
    return 2*pi**2*sqrt(pi/(a+b))/(a*b)*(oK(p,q)*oK(r,s)*boys(0,a*b/(a+b)*sum((oP(p,q,k)-oP(r,s,k))**2 for k in range(3))))
@table(2,6,6)
def oW(s: Nat, i: Nat, j: Nat) -> Real:
    return sum(oc(s,j,p)*sum(oS(p,q)*oc(s,i,q) for q in range(nM())) for p in range(nM()))-sum(oW(s,k,j)*oW(s,k,i)/oW(s,k,k) for k in range(i))
@table(2,6,nM())
def oU(s: Nat, i: Nat, p: Nat) -> Real:
    return (oc(s,i,p)-sum(oW(s,k,i)/sqrt(oW(s,k,k))*oU(s,k,p) for k in range(i)))/sqrt(oW(s,i,i))
assert all(0 < oW(s,i,i) for s in range(2) for i in range(6))
@table(2,nM(),nM())
def oD(s: Nat, p: Nat, q: Nat) -> Real:
    return sum(oU(s,i,p)*oU(s,i,q) for i in range(6-s))
assert show(sum(zz(a)*zz(b)/sqrt(sum((nx(a,k)-nx(b,k))**2 for k in range(3))) for a in range(5) for b in range(a))+sum((oD(0,p,q)+oD(1,p,q))*oH(p,q) for p in range(nM()) for q in range(nM()))+sum(((oD(0,p,q)+oD(1,p,q))*(oD(0,r,s)+oD(1,r,s))-oD(0,p,s)*oD(0,q,r)-oD(1,p,s)*oD(1,q,r))*oG(p,q,r,s) for p in range(nM()) for q in range(nM()) for r in range(nM()) for s in range(nM()))/2) < par(2)

def pb(a: Nat, b: Nat) -> Real: ...
def st(a: Nat, k: Nat) -> Nat:
    return 65536 if k == 0 else (65536 if a == 0 else 69980 if a == 1 else 61092 if a == 2 else 63173 if a == 3 else 67899) if k == 1 else (66078 if a == 0 else 64637 if a < 3 else 67148)
assert all(cen(a,k) == st(a,k) for a in range(5) for k in range(3))
assert all(co(0,a+3,j) == 0 for a in range(2) for j in range(nn(0)))
def cx(a: Nat, k: Nat) -> Real:
    return (real(cen(a,k))-65536)/1000
def dd(a: Nat, b: Nat) -> Real:
    return sqrt(sum((cx(a,k)-cx(b,k))**2 for k in range(3)))
def dm(a: Nat, b: Nat, i: Nat) -> Real:
    return dd(a,b)-0.3+i/50000
assert all(1 < dd(a,b) for a in range(5) for b in range(a))
assert all(4.4 < dd(a,b) for a in range(3) for b in range(a))
assert all(pb(a,b) <= zz(a)*zz(b)/dm(a,b,i+1)+sum(sl(-(qq(a,j)*qq(b,k)),vv(j)+vv(k),dm(a,b,i),dm(a,b,i+1)) for j in range(5) for k in range(5)) for i in range(30000) for a in range(5) for b in range(a))
assert all(sqrt(sum((nx(a,k)-cx(a,k))**2 for k in range(3))) <= 0.15 for a in range(5))
def total() -> Real:
    return 11*par(1)-11*(1/sqrt(2*pi*par(0)))-2*sum(AA(a)*nb(a) for a in range(3))-sum(JJ(a) for a in range(3))+sum(pb(a,b) for a in range(5) for b in range(a))-sum(qq(a,j)*sf(1/sqrt(vv(j)+vv(k)),0)*qq(a,k) for a in range(5) for j in range(5) for k in range(5))/2

assert -37.0463 <= total()
assert par(2) <= -30.5126
```

The certificate's arrays, by value or by size: co: 6 × 15 × 16; ex: 6 × 15 × 16; nn = [9, 6, 12, 8, 3, 11]; par = [0.8984467652322664, -0.4880952214492293, -30.51270211048398]; qq: 5 × 5; vv = [0.15, 0.45, 1.1, 2.6, 6.0]; uu: 5 × 30001; cen: 15 × 3; JJ = [1.4223890278635682, 0.8469110417612519, 0.8469110417612519]; ss = [0.05326581099919144, 0.09358710287456033, 0.09358710287456033]; pb: 5 × 5; nM = 54; be: 54; bc: 54 × 3; nx: 5 × 3; oc: 2 × 6 × 54.

The calls to `show` printed:

```text
[-30.51270311048406951726553 +/- 4.09e-24]
```

## Proof

Comments that start with `-->` or `/->` are Lean's own output: what is new in the first goal and its hypotheses before the next tactic, apart from very long entries. In them, … is a subterm that hasn't changed since that goal or hypothesis was last shown.

```lean
-- Left out here: 1370 repetitive declarations (Config, unit, unitOf, …, Facts).
section
noncomputable section
namespace W
open QM Numerics Finset Real
def gs (k b p m : ℕ) (r : ℝ) : ℝ := ∑ j ∈ range (nn k), co k b j * ex k b j ^ p * (r^m * exp (-ex k b j * r^2))
structure In (r R x : ℝ) : Prop where
  a : 0 ≤ r
  b : r ≤ x
  c : r < R → x ≤ R
  d : ¬ r < R → 60 ≤ r
lemma term_enc {r R x a : ℝ} {m : ℕ} (h : In r R x) (hm : m ≤ 2) (ha : ¬ r < R → 0.03 ≤ a) :
    tl m a r R ≤ x^m*exp (-a*x^2) ∧ x^m*exp (-a*x^2) ≤ th m a r R := by
  obtain ⟨h0,h1,h2,h3⟩ := h
  --> h0 : 0 ≤ r;  h1 : r ≤ x;  h2 : r < R → x ≤ R;  h3 : ¬r < R → 60 ≤ r
  have hx := h0.trans h1
  --> hx : 0 ≤ x
  unfold tl th
  --> ⊢ (if r < R then r ^ m * rexp (-max (a * r ^ 2) (a * R ^ 2)) else 0) ≤ x ^ m * rexp (-a * x ^ 2) ∧ x ^ m * rexp (-a * x ^ 2) ≤ if r < R then R ^ m * rexp (-min (a * r ^ 2) (a * R ^ 2)) else 1e-9
  split_ifs with c
  --> c : r < R  ⊢ … ≤ x ^ m * rexp (-a * x ^ 2) ∧ x ^ m * rexp (-a * x ^ 2) ≤ …
  · have h2 := h2 c
    --> h2 : x ≤ R
    have hR := hx.trans h2
    --> hR : 0 ≤ R
    have e1 : r^2 ≤ x^2 := by gcongr
    have e2 : x^2 ≤ R^2 := by gcongr
    have : a*x^2 ≤ max (a*r^2) (a*R^2) ∧ min (a*r^2) (a*R^2) ≤ a*x^2 := by
      rcases le_total 0 a with p|p
      --> p : 0 ≤ a
      · exact ⟨le_max_of_le_right (by nlinarith), min_le_of_left_le (by nlinarith)⟩
      --> p : a ≤ 0
      · exact ⟨le_max_of_le_left (by nlinarith), min_le_of_right_le (by nlinarith)⟩
    constructor <;> exact mul_le_mul (by gcongr) (exp_le_exp.2 (by linarith [this.1,this.2])) (by positivity) (by positivity)
  --> c : ¬r < R  ⊢ 0 ≤ x ^ m * rexp (-a * x ^ 2) ∧ x ^ m * rexp (-a * x ^ 2) ≤ 1e-9
  · refine ⟨by positivity, ?_⟩
    --> ⊢ x ^ m * rexp (-a * x ^ 2) ≤ 1e-9
    have h6 := (h3 c).trans h1
    --> h6 : 60 ≤ x
    have ha := ha c
    --> ha : 3e-2 ≤ a
    have e1 : x^m ≤ x^2 := pow_le_pow_right₀ (by linarith) hm
    have e2 := pow_div_factorial_le_exp (a*x^2) (by positivity) 12
    --> e2 : (a * x ^ 2) ^ 12 / ↑(Nat.factorial 12) ≤ rexp (a * x ^ 2)
    rw [neg_mul, exp_neg, mul_inv_le_iff₀ (exp_pos _)]
    --> ⊢ x ^ m ≤ 1e-9 * rexp (a * x ^ 2)
    have e3 : 0.03^12*60^22*x^2 ≤ a^12*x^22*x^2 := by gcongr
    norm_num [Nat.factorial] at e2
    --> e2 : (a * x ^ 2) ^ 12 / 479001600 ≤ rexp (a * x ^ 2)
    linarith [sq_nonneg x]
lemma gs_enc {r R x : ℝ} (h : In r R x) (k b p m : ℕ) (hm : m ≤ 2) (ha : ¬ r < R → ∀ j < nn k, 0.03 ≤ ex k b j) :
    gl k b p m r R ≤ gs k b p m x ∧ gs k b p m x ≤ gh k b p m r R := by
  constructor <;> refine sum_le_sum fun j hj => ?_
  --> j : ℕ;  hj : j ∈ range (nn k)
  --> ⊢ (co k b j * ex k b j ^ p * if 0 ≤ co k b j * ex k b j ^ p then tl m (ex k b j) r R else th m (ex k b j) r R) ≤ co k b j * ex k b j ^ p * (x ^ m * rexp (-ex k b j * x ^ 2))
  all_goals
    obtain ⟨u,v⟩ := term_enc h hm (fun c => ha c j (mem_range.1 hj))
    split_ifs with c
    · exact mul_le_mul_of_nonneg_left (by assumption) c
    · exact mul_le_mul_of_nonpos_left (by assumption) (not_le.1 c).le
lemma sf_eq (m r : ℝ) : sf m r = softCoulomb m r := by
  unfold sf; split_ifs with h
  · rw [h,softCoulomb_zero]
  · rw [softCoulomb_eq_erf _ h]
lemma soft_anti {m r x : ℝ} (hm : 0 ≤ m) (h : 0 ≤ r) (k : r ≤ x) : softCoulomb m x ≤ softCoulomb m r := by
  refine mul_le_mul_of_nonneg_left (intervalIntegral.integral_mono hm (Continuous.intervalIntegrable (by fun_prop) _ _) (Continuous.intervalIntegrable (by fun_prop) _ _) fun t => ?_) (by positivity)
  simp only [neg_mul]; gcongr
lemma sl_le {r R x : ℝ} (h : In r R x) (c s : ℝ) : sl c s r R ≤ c * softCoulomb (1/√s) x := by
  have p : 0 ≤ 1/√s := by positivity
  simp only [sl,sf_eq]; split_ifs with a b
  --> a : 0 ≤ c;  b : r < R  ⊢ c * softCoulomb (1 / √s) R ≤ c * softCoulomb (1 / √s) x
  · exact mul_le_mul_of_nonneg_left (soft_anti p (h.a.trans h.b) (h.c b)) a
  --> a : 0 ≤ c;  b : ¬r < R  ⊢ c * 0 ≤ c * softCoulomb (1 / √s) x
  · exact mul_le_mul_of_nonneg_left (softCoulomb_nonneg p _) a
  --> a : ¬0 ≤ c  ⊢ c * softCoulomb (1 / √s) r ≤ c * softCoulomb (1 / √s) x
  · exact mul_le_mul_of_nonpos_left (soft_anti p h.a h.b) (not_le.1 a).le
lemma zpos (a) : 0 < zz a := by unfold zz; /-> ⊢ 0 < if a = 0 then 4 else if a < 3 then 3 else 1 -/ split_ifs <;> norm_num
def idx (r : ℝ) : ℕ := min ⌊500*r⌋₊ 30000
def fg (a : ℕ) (r : ℝ) := gs 1 a 0 0 r + gs 2 a 0 1 r
def pot (a : ℕ) (r : ℝ) := (∑ j ∈ range 5, qq a j * softCoulomb (1/√(par 0+vv j)) r) - zz a/r
def fa (a : ℕ) (r : ℝ) := gs 0 a 0 0 r * (2*gs 0 a 2 2 r-3*gs 0 a 1 0 r) + (zz a/r-zz a^2/8)*gs 0 a 0 0 r^2
def fd (a : ℕ) (r : ℝ) := -2*gs 1 a 1 1 r+(gs 2 a 0 0 r-2*gs 2 a 1 2 r)
def fb (a : ℕ) (r : ℝ) := fd a r+2*fg a r/r-fg a r^2/uu a (idx r)
def ff (a : ℕ) (r : ℝ) := pot a r+fa a r+fb a r/2
def ww (a : ℕ) (r : ℝ) := -(gs 0 a 0 0 r^2+uu a (idx r))
def di (b : ℕ) (r : ℝ) := 3*gs 3 b 0 0 r-2*gs 3 b 1 2 r
def fld (S : ℕ → Space) (k : Fin 3) (x : Space) := ∑ b ∈ range 15, gs 3 b 0 0 ‖x-S b‖*(x k-S b k)
def Good (S R : ℕ → Space) (x : Space) : Prop := 0.000001 ≤ 1+∑ a ∈ range 5, ww a ‖x-R a‖ ∧
  ∑ k, fld S k x^2 ≤ (1+∑ a ∈ range 5, ww a ‖x-R a‖)*(2*(∑ a ∈ range 5, ff a ‖x-R a‖-par 1)+∑ b ∈ range 15, di b ‖x-S b‖)
def core (a : ℕ) (c x : Space) := exp (-zz a*‖x-c‖)*gs 0 a 0 0 ‖x-c‖
lemma expos (H : G.Facts) {k b j} (hk : k<5) (hb : b<15) (hj : j ∈ range (nn k)) : 0 < ex k b j :=
  lt_of_lt_of_le (by norm_num) (H.1 k hk b hb j (mem_range.1 hj))
lemma gs_trial (H : G.Facts) (k p m : ℕ) {b} (hb : b<15) (c : Space) (hk : k<5 := by omega) : Trial fun x : Space => gs k b p m ‖x-c‖ := by
  unfold gs
  --> ⊢ Trial fun x => ∑ j ∈ range (nn k), co k b j * ex k b j ^ p * (‖x - c‖ ^ m * rexp (-ex k b j * ‖x - c‖ ^ 2))
  apply Trial.sum
  --> ⊢ ∀ i ∈ range (nn k), Trial fun x => co k b i * ex k b i ^ p * (‖x - c‖ ^ m * rexp (-ex k b i * ‖x - c‖ ^ 2))
  intro j hj
  --> j : ℕ;  hj : j ∈ range (nn k)
  --> ⊢ Trial fun x => co k b j * ex k b j ^ p * (‖x - c‖ ^ m * rexp (-ex k b j * ‖x - c‖ ^ 2))
  have := expos H hk hb hj
  --> this : 0 < ex k b j
  fun_prop (disch := positivity)
end W
end
end

-- Module C
def C.Facts : Prop :=
  (∀ «a» : ℕ, «a» < (5 : ℕ) → ((0 : ℝ) ≤ (Numerics.«xl» «a» (0 : ℝ) (((1 : ℝ) / (500 : ℝ)) / (Nat.cast ((2 : ℕ) ^ (9 : ℕ)) : ℝ))))) ∧
  ((Numerics.«verdict» (∑ «b» ∈ Finset.range (5 : ℕ), (Numerics.«base» (30000 : ℕ) (0 : ℕ) «b»)) (∑ «b» ∈ Finset.range (5 : ℕ), … (the rest restates the numerics in Lean)
section
noncomputable section
namespace W
open QM Numerics Finset Real
lemma mle {a b c d x y : ℝ} (h : a ≤ x ∧ x ≤ b) (k : c ≤ y ∧ y ≤ d) : ml a b c d ≤ x*y ∧ x*y ≤ mh a b c d := …  -- left out, as it's proved elsewhere
lemma she {a b x : ℝ} (h : a ≤ x ∧ x ≤ b) : x^2 ≤ sh a b := by
  obtain ⟨_,_⟩ := h
  --> left✝ : a ≤ x;  right✝ : x ≤ b
  rcases le_total 0 x with p|p
  --> p : 0 ≤ x
  · exact le_max_of_le_right (by nlinarith)
  --> p : x ≤ 0
  · exact le_max_of_le_left (by nlinarith)
lemma low_le (H : G.Facts) {r R x : ℝ} (h : In r R x) (hx : 0<x) {b} (hb : b<5) (p : 0<r ∨ 0 ≤ xl b r R) : low 0 b (idx x) r R ≤ ff b x := by
  have E (k p m : ℕ) (c : k<5 ∧ m ≤ 2 := by omega) := gs_enc h k b p m c.2 fun _ => H.1 k c.1 b (by omega)
  --> E : ∀ (k p m : ℕ), autoParam (k < 5 ∧ m ≤ 2) low_le._auto_1_1 → gl k b p m r R ≤ gs k b p m x ∧ gs k b p m x ≤ gh k b p m r R
  have X := E 0 0 0
  --> X : gl 0 b 0 0 r R ≤ gs 0 b 0 0 x ∧ gs 0 b 0 0 x ≤ gh 0 b 0 0 r R
  have a1 := E 1 0 0
  --> a1 : gl 1 b 0 0 r R ≤ gs 1 b 0 0 x ∧ gs 1 b 0 0 x ≤ gh 1 b 0 0 r R
  have a2 := E 2 0 1
  --> a2 : gl 2 b 0 1 r R ≤ gs 2 b 0 1 x ∧ gs 2 b 0 1 x ≤ gh 2 b 0 1 r R
  have a3 := E 0 2 2
  --> a3 : gl 0 b 2 2 r R ≤ gs 0 b 2 2 x ∧ gs 0 b 2 2 x ≤ gh 0 b 2 2 r R
  have a4 := E 0 1 0
  --> a4 : gl 0 b 1 0 r R ≤ gs 0 b 1 0 x ∧ gs 0 b 1 0 x ≤ gh 0 b 1 0 r R
  have d : dv (xl b r R) r R ≤ xl b r R/x := by
    unfold dv; split_ifs with u v
    --> u : 0 ≤ xl b r R;  v : r < R  ⊢ xl b r R / R ≤ xl b r R / x
    · exact div_le_div_of_nonneg_left u hx (h.c v)
    --> u : 0 ≤ xl b r R;  v : ¬r < R  ⊢ 0 ≤ xl b r R / x
    · positivity
    --> u : ¬0 ≤ xl b r R  ⊢ xl b r R / r ≤ xl b r R / x
    · rw [div_le_div_iff₀ (p.resolve_right u) hx]; /-> ⊢ xl b r R * x ≤ xl b r R * r -/ nlinarith [h.b]
  have d2 : xl b r R/x ≤ (zz b*(gs 0 b 0 0 x*gs 0 b 0 0 x)+gs 1 b 0 0 x-zz b)/x := by
    have := zpos b
    --> this : 0 < zz b
    simp only [xl]; gcongr
    --> ⊢ ml (gl 0 b 0 0 r R) (gh 0 b 0 0 r R) (gl 0 b 0 0 r R) (gh 0 b 0 0 r R) ≤ gs 0 b 0 0 x * gs 0 b 0 0 x
    exacts [(mle X X).1,a1.1]
  have m := (mle X (c := 2*gl 0 b 2 2 r R-3*gh 0 b 1 0 r R) (d := 2*gh 0 b 2 2 r R-3*gl 0 b 1 0 r R) (y := 2*gs 0 b 2 2 x-3*gs 0 b 1 0 x) ⟨by linarith [a3.1,a4.2],by linarith [a3.2,a4.1]⟩).1
  --> m : ml (gl 0 b 0 0 r R) (gh 0 b 0 0 r R) (2 * gl 0 b 2 2 r R - 3 * gh 0 b 1 0 r R) (2 * gh 0 b 2 2 r R - 3 * gl 0 b 1 0 r R) ≤ gs 0 b 0 0 x * (2 * gs 0 b 2 2 x - 3 * gs 0 b 1 0 x)
  have s := mul_le_mul_of_nonneg_left (she X) (sq_nonneg (zz b))
  --> s : zz b ^ 2 * gs 0 b 0 0 x ^ 2 ≤ zz b ^ 2 * sh (gl 0 b 0 0 r R) (gh 0 b 0 0 r R)
  have g := div_le_div_of_nonneg_right (she ⟨add_le_add a1.1 a2.1,add_le_add a1.2 a2.2⟩) (le_trans (by norm_num) (H.2.2.2.1 b hb (idx x) (by unfold idx; omega)).1)
  --> g : (gs 1 b 0 0 x + gs 2 b 0 1 x) ^ 2 / uu b (idx x) ≤ sh (gl 1 b 0 0 r R + gl 2 b 0 1 r R) (gh 1 b 0 0 r R + gh 2 b 0 1 r R) / uu b (idx x)
  simp only [low,hb,if_true,fl,ff,pot,fa,fb,fd,fg]
  have q := sum_le_sum (s := range 5) fun j _ => sl_le h (qq b j) (par 0+vv j)
  --> q : ∑ i ∈ range 5, sl (qq b i) (par 0 + vv i) r R ≤ ∑ i ∈ range 5, qq b i * softCoulomb (1 / √(par 0 + vv i)) x
  --> ⊢ (long)
  have z : gs 2 b 0 1 x/x = gs 2 b 0 0 x := by
    simp only [gs,sum_div]; refine sum_congr rfl fun _ _ => ?_; /-> x✝ : x✝¹ ∈ range (nn 2)  ⊢ co 2 b x✝¹ * ex 2 b x✝¹ ^ 0 * (x ^ 1 * rexp (-ex 2 b x✝¹ * x ^ 2)) / x = co 2 b x✝¹ * ex 2 b x✝¹ ^ 0 * (x ^ 0 * rexp (-ex 2 b x✝¹ * x ^ 2)) -/ field_simp
  linear_combination d+d2+m+s/8+g/2+q-z+(E 1 1 1).2+3/2*(E 2 0 0).1+(E 2 1 2).2
def fn (t b : ℕ) (x : ℝ) := if t=0 then (if b<5 then ff b x else 0) else if t=1 then (if b<5 then ww b x else 0) else if t=2 then gs 3 b 0 0 x else if t=3 then -gs 3 b 0 0 x else di b x
lemma low_fn (H : G.Facts) {r R x : ℝ} (h : In r R x) (hx : 0<x) {t b} (hb : b<15) (p : t=0 → b<5 → 0<r ∨ 0 ≤ xl b r R) : low t b (idx x) r R ≤ fn t b x := by
  have E (k p m : ℕ) (c : k<5 ∧ m ≤ 2 := by omega) := gs_enc h k b p m c.2 fun _ => H.1 k c.1 b hb
  --> E : ∀ (k p m : ℕ), autoParam (k < 5 ∧ m ≤ 2) low_fn._auto_1_1 → gl k b p m r R ≤ gs k b p m x ∧ gs k b p m x ≤ gh k b p m r R
  unfold low fn ww di; split_ifs with a c
  --> a : t = 0;  c : b < 5  ⊢ fl b (uu b (idx x)) r R ≤ ff b x
  · simpa [low,c] using low_le H h hx c (p a c)
  --> a : t = 0;  c : ¬b < 5  ⊢ 0 ≤ 0
  all_goals linarith [she (E 0 0 0),(E 3 0 0).1,(E 3 0 0).2,(E 3 1 2).2]
lemma subd_le (H : G.Facts) {x : ℝ} (hx : 0<x) {t b} (hb : b<15) (d) : ∀ r h : ℝ, 0 ≤ r → 0<h → r ≤ x → x ≤ r+h → (t=0 → b<5 → r=0 → 0 ≤ xl b 0 (h/2^d)) → subd d t b (idx x) r h ≤ fn t b x := by
  induction d with
  | zero =>
    --> ⊢ ∀ (r h : ℝ), 0 ≤ r → 0 < h → r ≤ x → x ≤ r + h → (t = 0 → b < 5 → r = 0 → 0 ≤ xl b 0 (h / 2 ^ 0)) → subd 0 t b (idx x) r h ≤ fn t b x
    intro r h a c e f g
    --> r h : ℝ;  a : 0 ≤ r;  c : 0 < h;  e : r ≤ x;  f : x ≤ r + h
    --> g : t = 0 → b < 5 → r = 0 → 0 ≤ xl b 0 (h / 2 ^ 0)
    rw [subd,if_pos rfl]
    --> ⊢ low t b (idx x) r (r + h) ≤ fn t b x
    refine low_fn H ⟨a,e,fun _ => f,fun n => (n (by linarith)).elim⟩ hx hb fun u v => ?_
    --> u : t = 0;  v : b < 5  ⊢ 0 < r ∨ 0 ≤ xl b r (r + h)
    rcases a.lt_or_eq with a|rfl
    --> a : 0 < r
    · exact .inl a
    --> a : 0 ≤ 0;  e : 0 ≤ x;  f : x ≤ 0 + h;  g : t = 0 → b < 5 → 0 = 0 → 0 ≤ xl b 0 (h / 2 ^ 0)
    --> ⊢ 0 < 0 ∨ 0 ≤ xl b 0 (0 + h)
    · right; /-> ⊢ 0 ≤ xl b 0 (0 + h) -/ simpa using g u v rfl
  | succ d ih =>
    --> ih : ∀ (r h : ℝ), 0 ≤ r → 0 < h → r ≤ x → x ≤ r + h → (t = 0 → b < 5 → r = 0 → 0 ≤ xl b 0 (h / 2 ^ d)) → subd d t b (idx x) r h ≤ fn t b x
    --> ⊢ ∀ (r h : ℝ), 0 ≤ r → 0 < h → r ≤ x → x ≤ r + h → (t = 0 → b < 5 → r = 0 → 0 ≤ xl b 0 (h / 2 ^ (d + 1))) → subd (d + 1) t b (idx x) r h ≤ fn t b x
    intro r h a c e f g
    --> r h : ℝ;  a : 0 ≤ r;  c : 0 < h;  e : r ≤ x;  f : x ≤ r + h
    --> g : t = 0 → b < 5 → r = 0 → 0 ≤ xl b 0 (h / 2 ^ (d + 1))
    rw [subd,if_neg (by omega)]
    --> ⊢ min (subd (d + 1 - 1) t b (idx x) r (h / 2)) (subd (d + 1 - 1) t b (idx x) (r + h / 2) (h / 2)) ≤ fn t b x
    rcases le_total x (r+h/2) with k|k
    --> k : x ≤ r + h / 2
    · refine min_le_of_left_le (ih _ _ a (by positivity) e k fun u v w => ?_)
      --> u : t = 0;  v : b < 5;  w : r = 0  ⊢ 0 ≤ xl b 0 (h / 2 / 2 ^ d)
      rw [div_div,← pow_succ']; /-> ⊢ 0 ≤ xl b 0 (h / 2 ^ (d + 1)) -/ exact g u v w
    --> k : r + h / 2 ≤ x
    · exact min_le_of_right_le (ih _ _ (by positivity) (by positivity) k (by linarith) fun _ _ _ => by linarith)
lemma base_le (H : G.Facts) (K : C.Facts) {x : ℝ} (hx : 0<x) (t) {b} (hb : b<15) : base (idx x) t b ≤ fn t b x := by
  have f := Nat.floor_le (a := 500*x) (by positivity)
  --> f : ↑⌊500 * x⌋₊ ≤ 500 * x
  have g := Nat.lt_floor_add_one (500*x)
  --> g : 500 * x < ↑⌊500 * x⌋₊ + 1
  unfold base; split_ifs with c
  --> c : idx x < 30000  ⊢ subd (dep t (idx x)) t b (idx x) (↑(idx x) / 500) (1 / 500) ≤ fn t b x
  · have e : ⌊500*x⌋₊ = idx x := by unfold idx at *; /-> c : min ⌊500 * x⌋₊ 30000 < 30000  ⊢ ⌊500 * x⌋₊ = min ⌊500 * x⌋₊ 30000 -/ omega
    rw [e] at f g
    --> f : ↑(idx x) ≤ 500 * x;  g : 500 * x < ↑(idx x) + 1
    refine subd_le H hx hb _ _ _ (by positivity) (by norm_num) (by linarith) (by linarith) fun u v w => ?_
    --> u : t = 0;  v : b < 5;  w : ↑(idx x) / 500 = 0  ⊢ 0 ≤ xl b 0 (1 / 500 / 2 ^ dep t (idx x))
    have : idx x=0 := by simpa using w
    have k := K.1 b v
    --> k : 0 ≤ xl b 0 (1 / 500 / ↑(2 ^ 9))
    norm_num [dep,u,this] at k ⊢; /-> k : 0 ≤ xl b 0 (1 / 256000)  ⊢ 0 ≤ xl b 0 (1 / 256000) -/ exact k
  --> c : ¬idx x < 30000  ⊢ low t b (idx x) 60 0 ≤ fn t b x
  · have e : 30000 ≤ ⌊500*x⌋₊ := by unfold idx at *; /-> c : ¬min ⌊500 * x⌋₊ 30000 < 30000 -/ omega
    rify at e
    --> e : 30000 ≤ ↑⌊500 * x⌋₊
    exact low_fn H ⟨by norm_num,by linarith,by norm_num,by norm_num⟩ hx hb (by norm_num)
lemma tab_le (t b k j) (hj : j ≤ 30000) : ∀ i, i ≤ j → j< i+2^k → tab k t b i ≤ base j t b := by
  induction k with
  --> ⊢ ∀ i ≤ j, j < i + 2 ^ 0 → tab 0 t b i ≤ base j t b
  | zero => intro i a c; /-> i : ℕ;  a : i ≤ j;  c : j < i + 2 ^ 0 -/ rw [tab,if_pos rfl,show i=j by omega]
  | succ k ih =>
    --> ih : ∀ i ≤ j, j < i + 2 ^ k → tab k t b i ≤ base j t b
    --> ⊢ ∀ i ≤ j, j < i + 2 ^ (k + 1) → tab (k + 1) t b i ≤ base j t b
    intro i a c; rw [tab,if_neg (by omega),Nat.add_sub_cancel]
    --> i : ℕ;  a : i ≤ j;  c : j < i + 2 ^ (k + 1)
    --> ⊢ min (tab k t b i) (tab k t b (min (i + 2 ^ k) 30000)) ≤ base j t b
    by_cases h : j< i+2^k
    --> h : j < i + 2 ^ k
    · exact min_le_of_left_le (ih _ a h)
    --> h : ¬j < i + 2 ^ k
    · exact min_le_of_right_le (ih _ (by omega) (by omega))
lemma lev_lt (k n) : n<2*2^k → n<2*2^lev k n := by
  induction k with
  --> ⊢ n < 2 * 2 ^ 0 → n < 2 * 2 ^ lev 0 n
  | zero => rw [lev]; /-> ⊢ n < 2 * 2 ^ 0 → n < 2 * 2 ^ if 0 = 0 then 0 else if n < 2 ^ 0 then lev (0 - 1) n else 0 -/ simp
  | succ k ih =>
    --> ih : n < 2 * 2 ^ k → n < 2 * 2 ^ lev k n  ⊢ n < 2 * 2 ^ (k + 1) → n < 2 * 2 ^ lev (k + 1) n
    intro h; rw [lev,if_neg (by omega)]; split_ifs
    --> h : n < 2 * 2 ^ (k + 1);  h✝ : n < 2 ^ (k + 1)  ⊢ n < 2 * 2 ^ lev (k + 1 - 1) n
    exacts [ih (by omega),h]
lemma qry_le (t b) {l h j} (a : l ≤ j) (c : j ≤ h) (d : h ≤ 30000) : qry t b l h ≤ base j t b := by
  have := lev_lt 14 (h-l) (by omega)
  --> this : h - l < 2 * 2 ^ lev 14 (h - l)
  simp only [qry,levt]
  --> ⊢ min (tab (lev 14 (h - l)) t b l) (tab (lev 14 (h - l)) t b (h + 1 - 2 ^ lev 14 (h - l))) ≤ base j t b
  by_cases e : j<l+2^lev 14 (h-l)
  --> e : j < l + 2 ^ lev 14 (h - l)
  · exact min_le_of_left_le (tab_le _ _ _ _ (by omega) _ a e)
  --> e : ¬j < l + 2 ^ lev 14 (h - l)
  · exact min_le_of_right_le (tab_le _ _ _ _ (by omega) _ (by omega) (by omega))
lemma isq_eq (n k) : ∀ g, g ≤ Nat.sqrt n → isq k (2^k/2) g n = min (Nat.sqrt n) (g+2^k-1) := by
  induction k with
  --> ⊢ ∀ g ≤ n.sqrt, isq 0 (2 ^ 0 / 2) g n = min n.sqrt (g + 2 ^ 0 - 1)
  | zero => intro g h; rw [isq,if_pos rfl]; /-> g : ℕ;  h : g ≤ n.sqrt  ⊢ g = min n.sqrt (g + 2 ^ 0 - 1) -/ omega
  | succ k ih =>
    --> ih : ∀ g ≤ n.sqrt, isq k (2 ^ k / 2) g n = min n.sqrt (g + 2 ^ k - 1)
    --> ⊢ ∀ g ≤ n.sqrt, isq (k + 1) (2 ^ (k + 1) / 2) g n = min n.sqrt (g + 2 ^ (k + 1) - 1)
    intro g h; rw [isq,if_neg (by omega),Nat.add_sub_cancel,show 2^(k+1)/2=2^k by omega]
    --> g : ℕ;  h : g ≤ n.sqrt
    --> ⊢ isq k (2 ^ k / 2) (if (g + 2 ^ k) * (g + 2 ^ k) ≤ n then g + 2 ^ k else g) n = min n.sqrt (g + 2 ^ (k + 1) - 1)
    simp only [← Nat.le_sqrt]
    --> ⊢ isq k (2 ^ k / 2) (if g + 2 ^ k ≤ n.sqrt then g + 2 ^ k else g) n = min n.sqrt (g + 2 ^ (k + 1) - 1)
    split_ifs with c <;> rw [ih _ (by assumption)] <;> omega
lemma isq16 (n) : min (isq 16 32768 0 n) 61000 = min (Nat.sqrt n) 61000 := by
  have := isq_eq n 16 0 (by omega)
  --> this : isq 16 (2 ^ 16 / 2) 0 n = min n.sqrt (0 + 2 ^ 16 - 1)
  norm_num at this; /-> this : isq 16 32768 0 n = min n.sqrt 65535 -/ omega
def SS (b : ℕ) : Space := .toLp 2 fun k : Fin 3 => ((cen b k : ℝ)-65536)/1000
lemma nsq (x y : Space) : ‖x-y‖^2 = (x 0-y 0)^2+(x 1-y 1)^2+(x 2-y 2)^2 := by
  simp [EuclideanSpace.norm_sq_eq,Fin.sum_univ_three]
def Bx (p s : ℕ) (x : ℝ) : Prop := p ≤ 1000*x+65536 ∧ 1000*x+65536 ≤ p+s
lemma bx_sq {p s x} (h : Bx p s x) (c : ℕ) : (dn p s c:ℝ)^2 ≤ (1000*x+65536-c)^2 ∧ (1000*x+65536-c)^2 ≤ (df p s c:ℝ)^2 := by
  obtain ⟨a,b⟩ := h
  --> a : ↑p ≤ 1000 * x + 65536;  b : 1000 * x + 65536 ≤ ↑p + ↑s
  constructor
  --> ⊢ ↑(dn p s c) ^ 2 ≤ (1000 * x + 65536 - ↑c) ^ 2
  · have : dn p s c=0 ∨ dn p s c+c=p ∨ dn p s c+p+s=c := by unfold dn; /-> ⊢ p - c + (c - (p + s)) = 0 ∨ p - c + (c - (p + s)) + c = p ∨ p - c + (c - (p + s)) + p + s = c -/ omega
    have z : (0:ℝ) ≤ dn p s c := by positivity
    rcases this with h|h|h <;> rify at h <;> nlinarith [sq_nonneg (1000*x+65536-c)]
  --> ⊢ (1000 * x + 65536 - ↑c) ^ 2 ≤ ↑(df p s c) ^ 2
  · have u : p+s ≤ df p s c+c := by unfold df; /-> ⊢ p + s ≤ max (p + s - c) (c - p) + c -/ omega
    have v : c ≤ df p s c+p := by unfold df; /-> ⊢ c ≤ max (p + s - c) (c - p) + p -/ omega
    rify at u v; /-> u : ↑p + ↑s ≤ ↑(df p s c) + ↑c;  v : ↑c ≤ ↑(df p s c) + ↑p -/ apply sq_le_sq' <;> linarith
structure Ctx (R : ℕ → Space) (x : Space) : Prop where
  H : G.Facts
  K : C.Facts
  n : ∀ a<5, ‖R a-SS a‖ ≤ 0.15
  r : ∀ a, 0<‖x-R a‖
  s : ∀ a, 0<‖x-SS a‖
lemma Ctx.near {R x} (c : Ctx R x) {a} (h : a<5) : |‖x-R a‖-‖x-SS a‖| ≤ 0.15 := by
  refine (abs_norm_sub_norm_le _ _).trans ?_
  --> ⊢ ‖x - R a - (x - SS a)‖ ≤ 0.15
  rw [sub_sub_sub_cancel_left,norm_sub_rev]; /-> ⊢ ‖R a - SS a‖ ≤ 0.15 -/ exact c.n a h
lemma verd {R x f w d g} (h : verdict f w d g=0) (a : f ≤ ∑ a ∈ range 5, ff a ‖x-R a‖) (b : w ≤ ∑ a ∈ range 5, ww a ‖x-R a‖) (c : d ≤ ∑ b ∈ range 15, di b ‖x-SS b‖) (e : ∑ k, fld SS k x^2 ≤ g) : Good SS R x := by
  unfold verdict at h; split_ifs at h with k
  --> k : 1e-6 ≤ 1 + w ∧ g ≤ (1 + w) * (2 * (f - par 1) + d);  h : 0 = 0
  obtain ⟨k,l⟩ := k
  --> k : 1e-6 ≤ 1 + w;  l : g ≤ (1 + w) * (2 * (f - par 1) + d)
  have p : 0 ≤ 2*(f-par 1)+d := nonneg_of_mul_nonneg_right (le_trans (by positivity) (e.trans l)) (by linarith)
  exact ⟨by linarith,(e.trans l).trans (mul_le_mul (by linarith) (by linarith) p (by linarith))⟩
lemma cell_ok {R v} (c : Ctx R v) {x y z s} (X : Bx x s (v 0)) (Y : Bx y s (v 1)) (Z : Bx z s (v 2)) (h : cell x y z s=0) : Good SS R v := by
  let Q t b e := qry t b (ix (il b x y z s-e)) (ix (ih b x y z s+e))
  have key (t b e : ℕ) (hb : b<15) (r : ℝ) (hr : 0<r) (n : |r-‖v-SS b‖| ≤ e/1000) : Q t b e ≤ fn t b r := by
    have X := bx_sq X (cen b 0)
    --> X : ↑(dn x s (cen b 0)) ^ 2 ≤ (1000 * v.ofLp 0 + 65536 - ↑(cen b 0)) ^ 2 ∧ (1000 * v.ofLp 0 + 65536 - ↑(cen b 0)) ^ 2 ≤ ↑(df x s (cen b 0)) ^ 2
    have Y := bx_sq Y (cen b 1)
    --> Y : ↑(dn y s (cen b 1)) ^ 2 ≤ (1000 * v.ofLp 1 + 65536 - ↑(cen b 1)) ^ 2 ∧ (1000 * v.ofLp 1 + 65536 - ↑(cen b 1)) ^ 2 ≤ ↑(df y s (cen b 1)) ^ 2
    have Z := bx_sq Z (cen b 2)
    --> Z : ↑(dn z s (cen b 2)) ^ 2 ≤ (1000 * v.ofLp 2 + 65536 - ↑(cen b 2)) ^ 2 ∧ (1000 * v.ofLp 2 + 65536 - ↑(cen b 2)) ^ 2 ≤ ↑(df z s (cen b 2)) ^ 2
    have N : ‖v-SS b‖^2 = (v 0-((cen b 0:ℝ)-65536)/1000)^2+(v 1-((cen b 1:ℝ)-65536)/1000)^2+(v 2-((cen b 2:ℝ)-65536)/1000)^2 := nsq _ _
    have f := Nat.floor_le (a := 500*r) (by positivity)
    --> f : ↑⌊500 * r⌋₊ ≤ 500 * r
    have g := Nat.lt_floor_add_one (500*r)
    --> g : 500 * r < ↑⌊500 * r⌋₊ + 1
    obtain ⟨n1,n2⟩ := abs_le.1 n
    --> n1 : -(↑e / 1000) ≤ r - ‖v - SS b‖;  n2 : r - ‖v - SS b‖ ≤ ↑e / 1000
    refine (qry_le t b ?_ ?_ (min_le_right _ _)).trans (base_le c.H c.K hr t hb)
    --> ⊢ ix (il b x y z s - e) ≤ idx r
    · simp only [ix,il,isq16,idx]
      --> ⊢ min ((min (dn x s (cen b 0) ^ 2 + dn y s (cen b 1) ^ 2 + dn z s (cen b 2) ^ 2).sqrt 61000 - e) / 2) 30000 ≤ min ⌊500 * r⌋₊ 30000
      generalize E : dn x s (cen b 0)^2+dn y s (cen b 1)^2+dn z s (cen b 2)^2=m
      --> m : ℕ;  E : dn x s (cen b 0) ^ 2 + dn y s (cen b 1) ^ 2 + dn z s (cen b 2) ^ 2 = m
      --> ⊢ min ((min m.sqrt 61000 - e) / 2) 30000 ≤ min ⌊500 * r⌋₊ 30000
      have u := Nat.sqrt_le' m
      --> u : m.sqrt ^ 2 ≤ m
      rify at E u
      --> E : ↑(dn x s (cen b 0)) ^ 2 + ↑(dn y s (cen b 1)) ^ 2 + ↑(dn z s (cen b 2)) ^ 2 = ↑m
      --> u : ↑m.sqrt ^ 2 ≤ ↑m
      have : (m.sqrt:ℝ) ≤ 1000*‖v-SS b‖ := le_of_sq_le_sq (by linarith [X.1,Y.1,Z.1]) (by positivity)
      have : m.sqrt<2*⌊500*r⌋₊+2+e := by rify; /-> ⊢ ↑m.sqrt < 2 * ↑⌊500 * r⌋₊ + 2 + ↑e -/ linarith
      omega
    --> ⊢ idx r ≤ min ((ih b x y z s + e) / 2) 30000
    · simp only [ix,ih,isq16,idx]
      --> ⊢ min ⌊500 * r⌋₊ 30000 ≤ min ((min (df x s (cen b 0) ^ 2 + df y s (cen b 1) ^ 2 + df z s (cen b 2) ^ 2).sqrt 61000 + e) / 2) 30000
      generalize E : df x s (cen b 0)^2+df y s (cen b 1)^2+df z s (cen b 2)^2=m
      --> m : ℕ;  E : df x s (cen b 0) ^ 2 + df y s (cen b 1) ^ 2 + df z s (cen b 2) ^ 2 = m
      --> ⊢ min ⌊500 * r⌋₊ 30000 ≤ min ((min m.sqrt 61000 + e) / 2) 30000
      have u : m<(m.sqrt+1)^2 := Nat.lt_succ_sqrt' m
      rify at E u
      --> E : ↑(df x s (cen b 0)) ^ 2 + ↑(df y s (cen b 1)) ^ 2 + ↑(df z s (cen b 2)) ^ 2 = ↑m
      --> u : ↑m < (↑m.sqrt + 1) ^ 2
      have : 1000*‖v-SS b‖ < (m.sqrt:ℝ)+1 := lt_of_pow_lt_pow_left₀ 2 (by positivity) (by linarith [X.2,Y.2,Z.2])
      have : 2*⌊500*r⌋₊< m.sqrt+1+e := by rify; /-> ⊢ 2 * ↑⌊500 * r⌋₊ < ↑m.sqrt + 1 + ↑e -/ linarith
      omega
  have k1 t b (hb : b<5) := key t b 150 (by omega) _ (c.r b) ((c.near hb).trans (by norm_num))
  --> k1 : ∀ (t b : ℕ), b < 5 → Q t b 150 ≤ fn t b ‖v - R b‖
  have k2 t b (hb : b ∈ range 15) := key t b 0 (mem_range.1 hb) _ (c.s b) (by simp)
  --> k2 : ∀ (t b : ℕ), b ∈ range 15 → Q t b 0 ≤ fn t b ‖v - SS b‖
  have k3 (k : Fin 3) (p) (B : Bx p s (v k)) : fld SS k v^2 ≤ sh (∑ b ∈ range 15, ml (Q 2 b 0) (-Q 3 b 0) ((p:ℝ)-cen b k) (((p+s:ℕ):ℝ)-cen b k)) (∑ b ∈ range 15, mh (Q 2 b 0) (-Q 3 b 0) ((p:ℝ)-cen b k) (((p+s:ℕ):ℝ)-cen b k))/1000000 := by
    rw [le_div_iff₀ (by norm_num),show fld SS k v^2*1000000=(fld SS k v*1000)^2 by ring]
    --> ⊢ (fld SS k v * 1000) ^ 2 ≤ …
    have m b hb := mle (a := Q 2 b 0) (b := -Q 3 b 0) (x := gs 3 b 0 0 ‖v-SS b‖) (c := (p:ℝ)-cen b k) (d := ((p+s:ℕ):ℝ)-cen b k) (y := (v k-((cen b k:ℝ)-65536)/1000)*1000) ⟨k2 2 b hb,le_neg.1 (k2 3 b hb)⟩ ⟨by linarith [B.1],by push_cast; /-> b : ℕ;  hb : b ∈ range 15  ⊢ (v.ofLp k - (↑(cen b ↑k) - 65536) / 1000) * 1000 ≤ ↑p + ↑s - ↑(cen b ↑k) -/ linarith [B.2]⟩
    --> m : ∀ b ∈ range 15, ml (Q 2 b 0) (-Q 3 b 0) (↑p - ↑(cen b ↑k)) (↑(p + s) - ↑(cen b ↑k)) ≤ gs 3 b 0 0 ‖v - SS b‖ * ((v.ofLp k - (↑(cen b ↑k) - 65536) / 1000) * 1000) ∧ gs 3 b 0 0 ‖v - SS b‖ * ((v.ofLp k - (↑(cen b ↑k) - 65536) / 1000) * 1000) ≤ mh (Q 2 b 0) (-Q 3 b 0) (↑p - ↑(cen b ↑k)) (↑(p + s) - ↑(cen b ↑k))
    simp only [fld,sum_mul,mul_assoc]
    --> ⊢ (∑ x ∈ range 15, gs 3 x 0 0 ‖v - SS x‖ * ((v.ofLp k - (SS x).ofLp k) * 1000)) ^ 2 ≤ …
    exact she ⟨sum_le_sum fun b hb => (m b hb).1,sum_le_sum fun b hb => (m b hb).2⟩
  refine verd h (sum_le_sum fun b hb => ?_) (sum_le_sum fun b hb => ?_) (sum_le_sum (k2 4)) ?_
  --> b : ℕ;  hb : b ∈ range 5
  --> ⊢ (fun t b e => qry t b (ix ((fun b => il b x y z s) b - e)) (ix ((fun b => ih b x y z s) b + e))) 0 b 150 ≤ ff b ‖v - R b‖
  · simpa [fn,mem_range.1 hb] using k1 0 b (mem_range.1 hb)
  --> b : ℕ;  hb : b ∈ range 5
  --> ⊢ (fun t b e => qry t b (ix ((fun b => il b x y z s) b - e)) (ix ((fun b => ih b x y z s) b + e))) 1 b 150 ≤ ww b ‖v - R b‖
  · simpa [fn,mem_range.1 hb] using k1 1 b (mem_range.1 hb)
  · rw [Fin.sum_univ_three]; exact add_le_add (add_le_add (k3 0 x X) (k3 1 y Y)) (k3 2 z Z)
lemma bx_split {p d x} (h : Bx p (2^(d+1)) x) : Bx p (2^d) x ∨ Bx (p+2^d) (2^d) x := by
  unfold Bx at *; push_cast at *; rw [pow_succ] at h
  --> h : ↑p ≤ 1000 * x + 65536 ∧ 1000 * x + 65536 ≤ ↑p + 2 ^ d * 2
  --> ⊢ ↑p ≤ 1000 * x + 65536 ∧ 1000 * x + 65536 ≤ ↑p + 2 ^ d ∨ ↑p + 2 ^ d ≤ 1000 * x + 65536 ∧ 1000 * x + 65536 ≤ ↑p + 2 ^ d + 2 ^ d
  rcases le_total (1000*x+65536) (p+2^d) with k|k
  --> k : 1000 * x + 65536 ≤ ↑p + 2 ^ d
  exacts [.inl ⟨h.1,k⟩,.inr ⟨k,by linarith [h.2]⟩]
lemma tree_ok {R v} (c : Ctx R v) (d) : ∀ {x y z}, Bx x (2^d) (v 0) → Bx y (2^d) (v 1) → Bx z (2^d) (v 2) → tree d x y z=0 → Good SS R v := by
  induction d using Nat.strong_induction_on with
  | _ d I =>
    --> I : ∀ m < d, ∀ {x y z : ℕ}, Bx x (2 ^ m) (v.ofLp 0) → Bx y (2 ^ m) (v.ofLp 1) → Bx z (2 ^ m) (v.ofLp 2) → tree m x y z = 0 → Good SS R v
    intro x y z X Y Z h
    --> x y z : ℕ;  X : Bx x (2 ^ d) (v.ofLp 0);  Y : Bx y (2 ^ d) (v.ofLp 1);  Z : Bx z (2 ^ d) (v.ofLp 2)
    --> h : tree d x y z = 0
    rw [tree] at h; split_ifs at h with a b e
    --> a : cell x y z (2 ^ d) = 0;  h : 0 = 0
    · exact cell_ok c X Y Z a
    --> a : ¬cell x y z (2 ^ d) = 0;  b : ¬d = 0
    --> e : tree (d - 1) x y z = 0 ∧ tree (d - 1) x y (z + 2 ^ (d - 1)) = 0 ∧ tree (d - 1) x (y + 2 ^ (d - 1)) z = 0 ∧ tree (d - 1) x (y + 2 ^ (d - 1)) (z + 2 ^ (d - 1)) = 0 ∧ tree (d - 1) (x + 2 ^ (d - 1)) y z = 0 ∧ tree (d - 1) (x + 2 ^ (d - 1)) y (z + 2 ^ (d - 1)) = 0 ∧ tree (d - 1) (x + 2 ^ (d - 1)) (y + 2 ^ (d - 1)) z = 0 ∧ tree (d - 1) (x + 2 ^ (d - 1)) (y + 2 ^ (d - 1)) (z + 2 ^ (d - 1)) = 0
    --> h : 0 = 0
    obtain ⟨d,rfl⟩ := Nat.exists_eq_add_one_of_ne_zero b
    --> I : ∀ m < d + 1, …;  X : Bx x (2 ^ (d + 1)) (v.ofLp 0);  Y : Bx y (2 ^ (d + 1)) (v.ofLp 1)
    --> Z : Bx z (2 ^ (d + 1)) (v.ofLp 2);  a : ¬cell x y z (2 ^ (d + 1)) = 0;  b : ¬d + 1 = 0
    simp only [Nat.add_sub_cancel] at e
    --> e : tree d x y z = 0 ∧ tree d x y (z + 2 ^ d) = 0 ∧ tree d x (y + 2 ^ d) z = 0 ∧ tree d x (y + 2 ^ d) (z + 2 ^ d) = 0 ∧ tree d (x + 2 ^ d) y z = 0 ∧ tree d (x + 2 ^ d) y (z + 2 ^ d) = 0 ∧ tree d (x + 2 ^ d) (y + 2 ^ d) z = 0 ∧ tree d (x + 2 ^ d) (y + 2 ^ d) (z + 2 ^ d) = 0
    rcases bx_split X with X|X <;> rcases bx_split Y with Y|Y <;> rcases bx_split Z with Z|Z <;> exact I d (by omega) X Y Z (by simp only [e])
lemma good {R v} (c : Ctx R v) : Good SS R v := by
  have N (b k) : |v k-SS b k| ≤ ‖v-SS b‖ := PiLp.norm_apply_le (v-SS b) k
  by_cases h : ∀ k, |v k|<65.536
  --> h : ∀ (k : Fin 3), |v.ofLp k| < 65.536
  · have B k : ∃ i<128, Bx (i*1024) (2^10) (v k) := by
      obtain ⟨a,b⟩ := abs_lt.1 (h k)
      --> a : -65.536 < v.ofLp k;  b : v.ofLp k < 65.536
      have f := Nat.floor_le (a := (1000*v k+65536)/1024) (by linarith)
      --> f : ↑⌊(1000 * v.ofLp k + 65536) / 1024⌋₊ ≤ (1000 * v.ofLp k + 65536) / 1024
      have g := Nat.lt_floor_add_one ((1000*v k+65536)/1024)
      --> g : (1000 * v.ofLp k + 65536) / 1024 < ↑⌊(1000 * v.ofLp k + 65536) / 1024⌋₊ + 1
      refine ⟨⌊(1000*v k+65536)/1024⌋₊,by rify; linarith,?_,?_⟩ <;> push_cast <;> linarith
    obtain ⟨i,hi,X⟩ := B 0
    --> i : ℕ;  hi : i < 128;  X : Bx (i * 1024) (2 ^ 10) (v.ofLp 0)
    obtain ⟨j,hj,Y⟩ := B 1
    --> j : ℕ;  hj : j < 128;  Y : Bx (j * 1024) (2 ^ 10) (v.ofLp 1)
    obtain ⟨k,hk,Z⟩ := B 2
    --> k : ℕ;  hk : k < 128;  Z : Bx (k * 1024) (2 ^ 10) (v.ofLp 2)
    have := c.K.2.2.2.1 (j*128+k) (by omega) i hi
    --> this : tree 10 (i * 1024) ((j * 128 + k) / 128 * 1024) ((j * 128 + k) % 128 * 1024) = 0
    rw [show (j*128+k)/128=j by omega,show (j*128+k)%128=k by omega] at this
    --> this : tree 10 (i * 1024) (j * 1024) (k * 1024) = 0
    exact tree_ok c 10 X Y Z this
  --> h : ¬∀ (k : Fin 3), |v.ofLp k| < 65.536
  push Not at h
  --> h : ∃ k, 65.536 ≤ |v.ofLp k|
  obtain ⟨k,h⟩ := h
  --> k : Fin 3;  h : 65.536 ≤ |v.ofLp k|
  have F b (hb : b<15) : 61 ≤ ‖v-SS b‖ := by
    obtain ⟨p,q⟩ := c.K.2.2.1 b hb k k.2
    --> p : 61000 ≤ cen b ↑k;  q : cen b ↑k ≤ 70000
    rify at p q
    --> p : 61000 ≤ ↑(cen b ↑k);  q : ↑(cen b ↑k) ≤ 70000
    have e : SS b k=((cen b k:ℝ)-65536)/1000 := rfl
    obtain ⟨_,_⟩ := abs_le.1 (N b k)
    --> left✝ : -‖v - SS b‖ ≤ v.ofLp k - (SS b).ofLp k;  right✝ : v.ofLp k - (SS b).ofLp k ≤ ‖v - SS b‖
    rcases le_abs.1 h with h|h <;> linarith
  have B t b (hb : b<15) (r : ℝ) (hr : 60 ≤ r) : base 30000 t b ≤ fn t b r := by
    have e : idx r=30000 := min_eq_right (Nat.le_floor (by push_cast; /-> ⊢ 30000 ≤ 500 * r -/ linarith))
    rw [← e]; /-> ⊢ base (idx r) t b ≤ fn t b r -/ exact base_le c.H c.K (by linarith) t hb
  have k1 t b (hb : b<5) := B t b (by omega) ‖v-R b‖ (by linarith [F b (by omega),(abs_le.1 (c.near hb)).1])
  --> k1 : ∀ (t b : ℕ), b < 5 → base 30000 t b ≤ fn t b ‖v - R b‖
  refine verd c.K.2.1 (sum_le_sum fun b hb => ?_) (sum_le_sum fun b hb => ?_) (sum_le_sum fun b hb => ?_) ?_
  --> b : ℕ;  hb : b ∈ range 5  ⊢ base 30000 0 b ≤ ff b ‖v - R b‖
  · simpa [fn,mem_range.1 hb] using k1 0 b (mem_range.1 hb)
  --> b : ℕ;  hb : b ∈ range 5  ⊢ base 30000 1 b ≤ ww b ‖v - R b‖
  · simpa [fn,mem_range.1 hb] using k1 1 b (mem_range.1 hb)
  --> b : ℕ;  hb : b ∈ range 15  ⊢ base 30000 4 b ≤ di b ‖v - SS b‖
  · exact B 4 b (mem_range.1 hb) _ (by linarith [F b (mem_range.1 hb)])
  --> ⊢ ∑ k, fld SS k v ^ 2 ≤ 3 * (∑ b ∈ range 15, max |gl 3 b 0 1 60 0| |gh 3 b 0 1 60 0|) ^ 2
  have A k : |fld SS k v| ≤ ∑ b ∈ range 15, max |gl 3 b 0 1 60 0| |gh 3 b 0 1 60 0| := by
    refine (abs_sum_le_sum_abs _ _).trans (sum_le_sum fun b hb => ?_)
    --> b : ℕ;  hb : b ∈ range 15
    --> ⊢ |gs 3 b 0 0 ‖v - SS b‖ * (v.ofLp k - (SS b).ofLp k)| ≤ max |gl 3 b 0 1 60 0| |gh 3 b 0 1 60 0|
    have hb := mem_range.1 hb
    --> hb : b < 15
    have E := gs_enc (r := 60) (R := 0) (x := ‖v-SS b‖) ⟨by norm_num,by linarith [F b hb],by norm_num,by norm_num⟩ 3 b 0 1 (by omega) fun _ => c.H.1 3 (by omega) b hb
    --> E : gl 3 b 0 1 60 0 ≤ gs 3 b 0 1 ‖v - SS b‖ ∧ gs 3 b 0 1 ‖v - SS b‖ ≤ gh 3 b 0 1 60 0
    refine le_trans ?_ (abs_le_max_abs_abs E.1 E.2)
    --> ⊢ |gs 3 b 0 0 ‖v - SS b‖ * (v.ofLp k - (SS b).ofLp k)| ≤ |gs 3 b 0 1 ‖v - SS b‖|
    have z x : gs 3 b 0 1 x = gs 3 b 0 0 x*x := by
      simp only [gs,sum_mul]; /-> ⊢ ∑ j ∈ range (nn 3), co 3 b j * ex 3 b j ^ 0 * (x ^ 1 * rexp (-ex 3 b j * x ^ 2)) = ∑ i ∈ range (nn 3), co 3 b i * ex 3 b i ^ 0 * (x ^ 0 * rexp (-ex 3 b i * x ^ 2)) * x -/ exact sum_congr rfl fun _ _ => by ring
    rw [z,abs_mul,abs_mul,abs_norm]; /-> ⊢ |gs 3 b 0 0 ‖v - SS b‖| * |v.ofLp k - (SS b).ofLp k| ≤ |gs 3 b 0 0 ‖v - SS b‖| * ‖v - SS b‖ -/ exact mul_le_mul_of_nonneg_left (N b k) (abs_nonneg _)
  have A2 k := sq_le_sq.2 ((A k).trans (le_abs_self _))
  --> A2 : ∀ (k : Fin 3), fld SS k v ^ 2 ≤ (∑ b ∈ range 15, max |gl 3 b 0 1 60 0| |gh 3 b 0 1 60 0|) ^ 2
  rw [Fin.sum_univ_three]; /-> ⊢ fld SS 0 v ^ 2 + fld SS 1 v ^ 2 + fld SS 2 v ^ 2 ≤ … -/ linarith [A2 0,A2 1,A2 2]
end W
end
end

-- Module O
section
noncomputable section
namespace W
open QM Numerics Finset Real
lemma nsum (x y : Space) : ∑ k, (x k-y k)^2=‖x-y‖^2 := by simp [EuclideanSpace.norm_sq_eq]
lemma gs_m (k b p m r) : gs k b p m r=r^m*gs k b p 0 r := by
  simp only [gs,mul_sum]; /-> ⊢ ∑ j ∈ range (nn k), co k b j * ex k b j ^ p * (r ^ m * rexp (-ex k b j * r ^ 2)) = ∑ i ∈ range (nn k), r ^ m * (co k b i * ex k b i ^ p * (r ^ 0 * rexp (-ex k b i * r ^ 2))) -/ exact sum_congr rfl fun _ _ => by ring
lemma gs_d (k b p r) : HasDerivAt (gs k b p 0) (-2*gs k b (p+1) 1 r) r := by
  unfold gs; simp only [pow_zero,one_mul,mul_sum]
  --> ⊢ HasDerivAt (fun r => ∑ x ∈ range (nn k), co k b x * ex k b x ^ p * rexp (-ex k b x * r ^ 2)) (∑ i ∈ range (nn k), -2 * (co k b i * ex k b i ^ (p + 1) * (r ^ 1 * rexp (-ex k b i * r ^ 2)))) r
  refine HasDerivAt.fun_sum fun j _ => ?_
  --> j : ℕ;  x✝ : j ∈ range (nn k)
  --> ⊢ HasDerivAt (fun r => co k b j * ex k b j ^ p * rexp (-ex k b j * r ^ 2)) (-2 * (co k b j * ex k b j ^ (p + 1) * (r ^ 1 * rexp (-ex k b j * r ^ 2)))) r
  exact ((((hasDerivAt_pow 2 r).const_mul _).exp).const_mul _).congr_deriv (by norm_num; /-> ⊢ co k b j * ex k b j ^ p * (rexp (-(ex k b j * r ^ 2)) * (ex k b j * (2 * r))) = 2 * (co k b j * ex k b j ^ (p + 1) * (r * rexp (-(ex k b j * r ^ 2)))) -/ ring)
lemma nsm (c : Space) : ContDiff ℝ (⊤:ℕ∞) fun x : Space => ‖x-c‖^2 := (contDiff_id.sub contDiff_const).norm_sq ℝ
def gx (k b p : ℕ) (c x : Space) := gs k b p 0 ‖x-c‖
lemma gx_s (k b p c) : ContDiff ℝ (⊤:ℕ∞) (gx k b p c) := by
  unfold gx gs; simp only [pow_zero,one_mul]
  --> ⊢ ContDiff ℝ ↑⊤ fun x => ∑ x_1 ∈ range (nn k), co k b x_1 * ex k b x_1 ^ p * rexp (-ex k b x_1 * ‖x - c‖ ^ 2)
  exact ContDiff.sum fun j _ => contDiff_const.mul (contDiff_const.mul (nsm c)).exp
@[fun_prop] lemma gx_df (k b p c) : Differentiable ℝ (gx k b p c) := (gx_s k b p c).differentiable (by simp)
lemma gx_pd (k b p c i) : pd (unit i) (gx k b p c) = fun x => -2*(gx k b (p+1) c x*(x i-c i)) := by
  ext x
  --> x : Space  ⊢ pd (unit i) (gx k b p c) x = -2 * (gx k b (p + 1) c x * (x.ofLp i - c.ofLp i))
  have d := (nsm c).differentiable (by simp) x
  --> d : DifferentiableAt ℝ (fun x => ‖x - c‖ ^ 2) x
  unfold gx gs; simp only [pow_zero,one_mul,sum_mul,mul_sum]
  --> ⊢ pd (unit i) (fun x => ∑ x_1 ∈ range (nn k), co k b x_1 * ex k b x_1 ^ p * rexp (-ex k b x_1 * ‖x - c‖ ^ 2)) x = ∑ i_1 ∈ range (nn k), -2 * (co k b i_1 * ex k b i_1 ^ (p + 1) * rexp (-ex k b i_1 * ‖x - c‖ ^ 2) * (x.ofLp i - c.ofLp i))
  rw [pd_sum _ fun j _ => (d.const_mul _).exp.const_mul _]
  --> ⊢ ∑ i_1 ∈ range (nn k), pd (unit i) (fun y => co k b i_1 * ex k b i_1 ^ p * rexp (-ex k b i_1 * ‖y - c‖ ^ 2)) x = …
  refine sum_congr rfl fun j _ => ?_
  --> j : ℕ;  x✝ : j ∈ range (nn k)
  --> ⊢ pd (unit i) (fun y => co k b j * ex k b j ^ p * rexp (-ex k b j * ‖y - c‖ ^ 2)) x = -2 * (co k b j * ex k b j ^ (p + 1) * rexp (-ex k b j * ‖x - c‖ ^ 2) * (x.ofLp i - c.ofLp i))
  have := pd_comp (v := unit i) (f := fun x : Space => ‖x-c‖^2) ((((hasDerivAt_id' (‖x-c‖^2)).const_mul (-ex k b j)).exp).const_mul (co k b j*ex k b j^p)) d
  --> this : pd (unit i) (fun y => co k b j * ex k b j ^ p * rexp (-ex k b j * ‖y - c‖ ^ 2)) x = co k b j * ex k b j ^ p * (rexp (-ex k b j * ‖x - c‖ ^ 2) * (-ex k b j * 1)) * pd (unit i) (fun x => ‖x - c‖ ^ 2) x
  rw [this,pd_norm_sq]; /-> ⊢ co k b j * ex k b j ^ p * (rexp (-ex k b j * ‖x - c‖ ^ 2) * (-ex k b j * 1)) * (2 * (x.ofLp i - c.ofLp i)) = … -/ ring
lemma gx_pd2 (k b p c i x) : pd (unit i) (fun x => gx k b p c x*(x i-c i)) x = gx k b p c x-2*gx k b (p+1) c x*(x i-c i)^2 := by
  simp (disch := fun_prop) only [pd_mul,pd_sub,pd_const,pd_coord,gx_pd,if_true]; /-> ⊢ -2 * (gx k b (p + 1) c x * (x.ofLp i - c.ofLp i)) * (x.ofLp i - c.ofLp i) + gx k b p c x * (1 - 0) = … -/ ring
lemma gx_div (k b p c x) : ∑ i, pd (unit i) (fun x => gx k b p c x*(x i-c i)) x = 3*gs k b p 0 ‖x-c‖-2*gs k b (p+1) 2 ‖x-c‖ := by
  simp only [gx_pd2,sum_sub_distrib,← mul_sum,nsum]
  --> ⊢ ∑ x_1, gx k b p c x - 2 * gx k b (p + 1) c x * ‖x - c‖ ^ 2 = …
  rw [gs_m _ _ _ 2]; simp [gx]; /-> ⊢ 2 * gs k b (p + 1) 0 ‖x - c‖ * ‖x - c‖ ^ 2 = 2 * (‖x - c‖ ^ 2 * gs k b (p + 1) 0 ‖x - c‖) -/ ring
lemma partA (H : G.Facts) {a} (ha : a<15) (c : Space) {u} (hu : Test u) : Weight (fun x => fa a ‖x-c‖) ∧
    ∫ x, fa a ‖x-c‖*u x^2 ≤ (∫ x, gx 0 a 0 c x^2*gradSq u x)/2+3*zz a^5/(8*π)*(∫ x, core a c x*u x)^2 := by
  have t : Trial (gx 0 a 0 c) := gs_trial H 0 0 0 ha c
  have t1 : Trial (gx 0 a 1 c) := gs_trial H 0 1 0 ha c
  have t2 k : Trial (pd (unit k) (gx 0 a 0 c)) := by rw [gx_pd]; simp only [zero_add]; /-> ⊢ Trial fun x => -2 * (gx 0 a 1 c x * (x.ofLp k - c.ofLp k)) -/ fun_prop
  have e x : fa a ‖x-c‖ = (∑ k, gx 0 a 0 c x*pd (unit k) (pd (unit k) (gx 0 a 0 c)) x)/2+(zz a/‖x-c‖-zz a^2/8)*gx 0 a 0 c x^2 := by
    simp (disch := fun_prop) only [gx_pd,pd_const_mul,← mul_sum,gx_div]
    --> ⊢ fa a ‖x - c‖ = gx 0 a 0 c x * (-2 * (3 * gs 0 a (0 + 1) 0 ‖x - c‖ - 2 * gs 0 a (0 + 1 + 1) 2 ‖x - c‖)) / 2 + …
    simp only [fa,gx,zero_add]; /-> ⊢ gs 0 a 0 0 ‖x - c‖ * (2 * gs 0 a 2 2 ‖x - c‖ - 3 * gs 0 a 1 0 ‖x - c‖) + (zz a / ‖x - c‖ - zz a ^ 2 / 8) * gs 0 a 0 0 ‖x - c‖ ^ 2 = gs 0 a 0 0 ‖x - c‖ * (-2 * (3 * gs 0 a 1 0 ‖x - c‖ - 2 * gs 0 a (1 + 1) 2 ‖x - c‖)) / 2 + (zz a / ‖x - c‖ - zz a ^ 2 / 8) * gs 0 a 0 0 ‖x - c‖ ^ 2 -/ ring
  have s := gx_s 0 a 0 c
  --> s : ContDiff ℝ (↑⊤) (gx 0 a 0 c)
  have ec x : core a c x=exp (-zz a*‖x-c‖)*gx 0 a 0 c x := rfl
  simp only [e,ec]
  --> ⊢ (Weight fun x => (∑ k, gx 0 a 0 c x * pd (unit k) (pd (unit k) (gx 0 a 0 c)) x) / 2 + (zz a / ‖x - c‖ - zz a ^ 2 / 8) * gx 0 a 0 c x ^ 2) ∧ ∫ (x : Space), ((∑ k, gx 0 a 0 c x * pd (unit k) (pd (unit k) (gx 0 a 0 c)) x) / 2 + (zz a / ‖x - c‖ - zz a ^ 2 / 8) * gx 0 a 0 c x ^ 2) * u x ^ 2 ≤ … + 3 * zz a ^ 5 / (8 * π) * (∫ (x : Space), rexp (-zz a * ‖x - c‖) * gx 0 a 0 c x * u x) ^ 2
  generalize gx 0 a 0 c=f at *
  --> f : Space → ℝ;  t : Trial f;  t2 : ∀ (k : Fin 3), Trial (pd (unit k) f)
  --> e : ∀ (x : Space), fa a ‖x - c‖ = (∑ k, f x * pd (unit k) (pd (unit k) f) x) / 2 + (zz a / ‖x - c‖ - zz a ^ 2 / 8) * f x ^ 2
  --> s : ContDiff ℝ (↑⊤) f;  ec : ∀ (x : Space), core a c x = rexp (-zz a * ‖x - c‖) * f x
  --> ⊢ (Weight fun x => (∑ k, f x * pd (unit k) (pd (unit k) f) x) / 2 + (zz a / ‖x - c‖ - zz a ^ 2 / 8) * f x ^ 2) ∧ ∫ (x : Space), ((∑ k, f x * pd (unit k) (pd (unit k) f) x) / 2 + (zz a / ‖x - c‖ - zz a ^ 2 / 8) * f x ^ 2) * u x ^ 2 ≤ (∫ (x : Space), f x ^ 2 * gradSq u x) / 2 + 3 * zz a ^ 5 / (8 * π) * (∫ (x : Space), rexp (-zz a * ‖x - c‖) * f x * u x) ^ 2
  have t3 k : Rapid (pd (unit k) (pd (unit k) f)) := by have := t2 k; /-> this : Trial (pd (unit k) f) -/ fun_prop
  refine ⟨by fun_prop,?_⟩
  --> ⊢ ∫ (x : Space), ((∑ k, f x * pd (unit k) (pd (unit k) f) x) / 2 + (zz a / ‖x - c‖ - zz a ^ 2 / 8) * f x ^ 2) * u x ^ 2 ≤ (∫ (x : Space), f x ^ 2 * gradSq u x) / 2 + 3 * zz a ^ 5 / (8 * π) * (∫ (x : Space), rexp (-zz a * ‖x - c‖) * f x * u x) ^ 2
  have T : Test fun x => f x*u x := ⟨s.mul hu.smooth,hu.compact.mul_left⟩
  have g := hydrogen_gap (zpos a) c T
  --> g : (-zz a ^ 2 / 8 * ∫ (x : Space), (f x * u x) ^ 2) - 3 * zz a ^ 5 / (8 * π) * (∫ (x : Space), rexp (-zz a * ‖x - c‖) * (f x * u x)) ^ 2 ≤ form₁ (fun x => -zz a / ‖x - c‖) (fun x => f x * u x) fun x => f x * u x
  rw [form₁_self (by fun_prop) T.trial] at g
  --> g : … ≤ (∫ (x : Space), gradSq (fun x => f x * u x) x) / 2 + ∫ (x : Space), -zz a / ‖x - c‖ * (f x * u x) ^ 2
  have k : ∫ x, gradSq (fun x => f x*u x) x = (∫ x, f x^2*gradSq u x)-∑ k, ∫ x, f x*pd (unit k) (pd (unit k) f) x*u x^2 := by
    simp (disch := fun_prop) only [gradSq,mul_sum,integral_finsetSum,integral_pd_mul_sq s hu,sum_sub_distrib]
  have z x : ((∑ k, f x*pd (unit k) (pd (unit k) f) x)/2+(zz a/‖x-c‖-zz a^2/8)*f x^2)*u x^2 = (∑ k, f x*pd (unit k) (pd (unit k) f) x*u x^2)/2- -zz a/‖x-c‖*(f x*u x)^2-zz a^2/8*(f x*u x)^2 := by rw [← sum_mul]; /-> ⊢ … = (∑ i, f x * pd (unit i) (pd (unit i) f) x) * u x ^ 2 / 2 - -zz a / ‖x - c‖ * (f x * u x) ^ 2 - zz a ^ 2 / 8 * (f x * u x) ^ 2 -/ ring
  simp only [z]
  --> ⊢ ∫ (x : Space), (∑ k, f x * pd (unit k) (pd (unit k) f) x * u x ^ 2) / 2 - -zz a / ‖x - c‖ * (f x * u x) ^ 2 - zz a ^ 2 / 8 * (f x * u x) ^ 2 ≤ …
  simp (disch := fun_prop) only [integral_sub,integral_div,integral_const_mul,integral_finsetSum]
  --> ⊢ ((∑ i, ∫ (a : Space), f a * pd (unit i) (pd (unit i) f) a * u a ^ 2) / 2 - ∫ (a_1 : Space), -zz a / ‖a_1 - c‖ * (f a_1 * u a_1) ^ 2) - zz a ^ 2 / 8 * ∫ (a : Space), (f a * u a) ^ 2 ≤ …
  simp only [mul_assoc] at g k ⊢
  --> k : … = … - ∑ x, ∫ (x_1 : Space), f x_1 * (pd (unit x) (pd (unit x) f) x_1 * u x_1 ^ 2)
  --> ⊢ ((∑ x, ∫ (a : Space), f a * (pd (unit x) (pd (unit x) f) a * u a ^ 2)) / 2 - …) - … ≤ … + 3 * zz a ^ 5 / (8 * π) * (∫ (x : Space), rexp (-zz a * ‖x - c‖) * (f x * u x)) ^ 2
  linarith
lemma ub (H : G.Facts) {a} (ha : a<5) (r) : 0.00001 ≤ uu a (idx r) ∧ uu a (idx r) ≤ 2 := H.2.2.2.1 a ha _ (by unfold idx; /-> ⊢ min ⌊500 * r⌋₊ 30000 < 30001 -/ omega)
def ux (a : ℕ) (c x : Space) := uu a (idx ‖x-c‖)
lemma partB (H : G.Facts) {a} (ha : a<5) (c : Space) {u} (hu : Test u) : Weight (ux a c) ∧ Weight (fun x => fb a ‖x-c‖) ∧ ∫ x, fb a ‖x-c‖*u x^2 ≤ ∫ x, ux a c x*gradSq u x := by
  have p r : 0<uu a (idx r) := by linarith [(ub H ha r).1]
  have m : Measurable (ux a c) := (measurable_from_nat (f := fun n => uu a (min n 30000))).comp (Measurable.nat_floor (by fun_prop))
  have s : Slow (ux a c) := .of_bounded m 2 fun x => by rw [ux,abs_of_pos (p _)]; /-> x : Space  ⊢ uu a (idx ‖x - c‖) ≤ 2 -/ exact (ub H ha _).2
  have si : Slow fun x => (ux a c x)⁻¹ := .of_bounded m.inv 0.00001⁻¹ fun x => by
    --> x : Space  ⊢ |(ux a c x)⁻¹| ≤ 1e-5⁻¹
    rw [ux,abs_inv,abs_of_pos (p _)]; /-> ⊢ (uu a (idx ‖x - c‖))⁻¹ ≤ 1e-5⁻¹ -/ exact inv_anti₀ (by norm_num) (ub H ha _).1
  have T (k p m : ℕ) (h : k<5 := by omega) := (gs_trial H k p m (b := a) (by omega) c h).rapid.slow
  --> T : ∀ (k p m : ℕ), autoParam (k < 5) partB._auto_1_2 → Slow fun x => gs k a p m ‖x - c‖
  have g : Slow fun x => fg a ‖x-c‖ := (T 1 0 0).add (T 2 0 1)
  have d : Slow fun x => fd a ‖x-c‖ := ((Slow.const _).mul (T 1 1 1)).add ((T 2 0 0).sub ((Slow.const _).mul (T 2 1 2)))
  have r : Weight fun x => fg a ‖x-c‖/‖x-c‖ := Weight.slow_mul (by fun_prop : Weight fun x : Space => ‖x-c‖⁻¹) g
  have b : Weight fun x => fb a ‖x-c‖ := by
    simp only [fb,mul_div_assoc]; /-> ⊢ Weight fun x => fd a ‖x - c‖ + 2 * (fg a ‖x - c‖ / ‖x - c‖) - fg a ‖x - c‖ ^ 2 / uu a (idx ‖x - c‖) -/ exact (d.weight.add (r.const_mul 2)).sub ((g.pow 2).mul si).weight
  have D r : HasDerivAt (fg a) (fd a r) r := by
    unfold fg fd; simp only [gs_m 2 a 0 1,pow_one]
    --> ⊢ HasDerivAt (fun r => gs 1 a 0 0 r + r * gs 2 a 0 0 r) (-2 * gs 1 a 1 1 r + (gs 2 a 0 0 r - 2 * gs 2 a 1 2 r)) r
    refine ((gs_d 1 a 0 r).add ((hasDerivAt_id' r).mul (gs_d 2 a 0 r))).congr_deriv ?_
    --> ⊢ -2 * gs 1 a (0 + 1) 1 r + (1 * gs 2 a 0 0 r + r * (-2 * gs 2 a (0 + 1) 1 r)) = -2 * gs 1 a 1 1 r + (gs 2 a 0 0 r - 2 * gs 2 a 1 2 r)
    simp only [zero_add,gs_m 2 a 1 1,gs_m 2 a 1 2]; /-> ⊢ -2 * gs 1 a 1 1 r + (1 * gs 2 a 0 0 r + r * (-2 * (r ^ 1 * gs 2 a 1 0 r))) = -2 * gs 1 a 1 1 r + (gs 2 a 0 0 r - 2 * (r ^ 2 * gs 2 a 1 0 r)) -/ ring
  refine ⟨s.weight,b,barta_radial hu c Set.countable_empty (fun r _ => (D r).continuousAt.continuousWithinAt) (fun r _ _ => D r) r d.weight s.weight b ?_⟩
  --> ⊢ ∀ (x : Space), ∀ r > 0, ‖x - c‖ = r → 0 ≤ ux a c x ∧ (ux a c x = 0 → fg a r = 0) ∧ fb a ‖x - c‖ ≤ fd a r + 2 * fg a r / r - fg a r ^ 2 / ux a c x
  rintro x _ _ rfl
  --> x : Space;  a✝ : ‖x - c‖ > 0
  --> ⊢ 0 ≤ ux a c x ∧ (ux a c x = 0 → fg a ‖x - c‖ = 0) ∧ fb a ‖x - c‖ ≤ fd a ‖x - c‖ + 2 * fg a ‖x - c‖ / ‖x - c‖ - fg a ‖x - c‖ ^ 2 / ux a c x
  exact ⟨(p _).le,fun h => ((p _).ne' h).elim,le_rfl⟩
@[fun_prop] lemma pot_w (a) (c : Space) : Weight fun x => pot a ‖x-c‖ := by
  unfold pot; /-> ⊢ Weight fun x => ∑ j ∈ range 5, qq a j * softCoulomb (1 / √(par 0 + vv j)) ‖x - c‖ - zz a / ‖x - c‖ -/ fun_prop
def VV (R : ℕ → Space) (x : Space) := ∑ a ∈ range 5, pot a ‖x-R a‖
@[fun_prop] lemma VV_w (R) : Weight (VV R) := Weight.sum _ fun a _ => pot_w a _
lemma glue {u : Space → ℝ} (hu : Test u) (p a b c d : Fin 5 → Space → ℝ) (hp : ∀ i, Weight (p i)) (ha : ∀ i, Weight (a i)) (hb : ∀ i, Weight (b i)) (hc : ∀ i, Weight (c i)) (hd : ∀ i, Weight (d i)) (e : ℝ) (F : Fin 3 → Space → ℝ) (hF : ∀ k, Tempered (F k))
    (h : ∀ᵐ x, 0.000001 ≤ 1-∑ i, (c i x+d i x) ∧ ∑ k, F k x^2 ≤ (1-∑ i, (c i x+d i x))*(2*(∑ i, (p i x+a i x+b i x/2)-e)+∑ k, pd (unit k) (F k) x)) :
    e*(∫ x, u x^2) ≤ form₁ (fun x => ∑ i, p i x) u u+∑ i, ((∫ x, a i x*u x^2)+(∫ x, b i x*u x^2)/2-(∫ x, c i x*gradSq u x)/2-(∫ x, d i x*gradSq u x)/2) := by
  have B := barta (e := unit) (w := fun _ x => 1-∑ i, (c i x+d i x)) (V := fun x => -2*(∑ i, (p i x+a i x+b i x/2)-e)) hu (fun k => (hF k).weakDeriv _) (fun _ => by fun_prop) (by fun_prop) (by
    --> ⊢ ∀ᵐ (x : Space), (∀ (k : Fin 3), 0 ≤ 1 - ∑ i, (c i x + d i x) ∧ (1 - ∑ i, (c i x + d i x) = 0 → F k x = 0)) ∧ -2 * (∑ i, (p i x + a i x + b i x / 2) - e) ≤ ∑ k, (pd (unit k) (F k) x - F k x ^ 2 / (1 - ∑ i, (c i x + d i x)))
    filter_upwards [h] with x ⟨h,k⟩
    --> x : Space;  h : 1e-6 ≤ 1 - ∑ i, (c i x + d i x)
    --> k : ∑ k, F k x ^ 2 ≤ (1 - ∑ i, (c i x + d i x)) * (2 * (∑ i, (p i x + a i x + b i x / 2) - e) + ∑ k, pd (unit k) (F k) x)
    refine ⟨fun _ => ⟨by linarith,fun _ => by linarith⟩,?_⟩
    --> ⊢ -2 * (∑ i, (p i x + a i x + b i x / 2) - e) ≤ ∑ k, (pd (unit k) (F k) x - F k x ^ 2 / (1 - ∑ i, (c i x + d i x)))
    rw [← div_le_iff₀' (by linarith)] at k
    --> k : (∑ k, F k x ^ 2) / (1 - ∑ i, (c i x + d i x)) ≤ … + ∑ k, pd (unit k) (F k) x
    rw [sum_sub_distrib,← sum_div]; /-> ⊢ … ≤ ∑ x_1, pd (unit x_1) (F x_1) x - (∑ i, F i x ^ 2) / (1 - ∑ i, (c i x + d i x)) -/ linarith)
  --> B : ∫ (x : Space), -2 * (∑ i, (p i x + a i x + b i x / 2) - e) * u x ^ 2 ≤ ∫ (x : Space), ∑ k, (1 - ∑ i, (c i x + d i x)) * pd (unit k) u x ^ 2
  simp only [← mul_sum] at B
  --> B : … ≤ ∫ (x : Space), (1 - ∑ i, (c i x + d i x)) * ∑ i, pd (unit i) u x ^ 2
  change _ ≤ ∫ x, _*gradSq u x at B
  --> B : … ≤ ∫ (x : Space), (1 - ∑ i, (c i x + d i x)) * gradSq u x
  have g : Rapid (gradSq u) := by unfold gradSq; /-> ⊢ Rapid fun x => ∑ k, pd (unit k) u x ^ 2 -/ fun_prop
  rw [form₁_self (by fun_prop) hu.trial]
  --> ⊢ e * ∫ (x : Space), u x ^ 2 ≤ ((∫ (x : Space), gradSq u x) / 2 + ∫ (x : Space), (∑ i, p i x) * u x ^ 2) + …
  simp only [mul_assoc,sub_mul,sum_mul,add_mul,one_mul,div_mul_eq_mul_div] at B ⊢
  --> B : ∫ (x : Space), -2 * (∑ x_1, (p x_1 x * u x ^ 2 + a x_1 x * u x ^ 2 + b x_1 x * u x ^ 2 / 2) - e * u x ^ 2) ≤ ∫ (x : Space), gradSq u x - ∑ x_1, (c x_1 x * gradSq u x + d x_1 x * gradSq u x)
  --> ⊢ e * ∫ (x : Space), u x ^ 2 ≤ ((∫ (x : Space), gradSq u x) / 2 + ∫ (x : Space), ∑ i, p i x * u x ^ 2) + …
  simp (disch := fun_prop) only [integral_const_mul,integral_sub,integral_add,integral_finsetSum,integral_div] at B ⊢
  --> B : -2 * (∑ x, (((∫ (a : Space), p x a * u a ^ 2) + ∫ (a_1 : Space), a x a_1 * u a_1 ^ 2) + (∫ (a : Space), b x a * u a ^ 2) / 2) - e * ∫ (a : Space), u a ^ 2) ≤ (∫ (a : Space), gradSq u a) - ∑ x, ((∫ (a : Space), c x a * gradSq u a) + ∫ (a : Space), d x a * gradSq u a)
  --> ⊢ e * ∫ (x : Space), u x ^ 2 ≤ ((∫ (x : Space), gradSq u x) / 2 + ∑ i, ∫ (a : Space), p i a * u a ^ 2) + …
  simp only [sum_add_distrib,sum_sub_distrib,← sum_div] at B ⊢
  --> B : -2 * (((∑ x, ∫ (a : Space), p x a * u a ^ 2) + ∑ x, …) + (∑ i, ∫ (a : Space), b i a * u a ^ 2) / 2 - e * ∫ (a : Space), u a ^ 2) ≤ (∫ (a : Space), gradSq u a) - ((∑ x, ∫ (a : Space), c x a * gradSq u a) + ∑ x, ∫ (a : Space), d x a * gradSq u a)
  --> ⊢ e * ∫ (x : Space), u x ^ 2 ≤ … + ((∑ x, ∫ (x_1 : Space), a x x_1 * u x_1 ^ 2) + (∑ i, ∫ (x : Space), b i x * u x ^ 2) / 2 - (∑ i, ∫ (x : Space), c i x * gradSq u x) / 2 - (∑ i, ∫ (x : Space), d i x * gradSq u x) / 2)
  linarith
lemma oneb (H : G.Facts) {S R} (h : ∀ᵐ x, Good S R x) {u} (hu : Test u) : par 1*(∫ x, u x^2) ≤ form₁ (VV R) u u+∑ a ∈ range 5, 3*zz a^5/(8*π)*(∫ x, core a (R a) x*u x)^2 := by
  have A (i : Fin 5) := partA H (a := i) (by omega) (R i) hu
  --> A : ∀ (i : Fin 5), (Weight fun x => fa ↑i ‖x - R ↑i‖) ∧ ∫ (x : Space), fa ↑i ‖x - R ↑i‖ * u x ^ 2 ≤ (∫ (x : Space), gx 0 (↑i) 0 (R ↑i) x ^ 2 * gradSq u x) / 2 + 3 * zz ↑i ^ 5 / (8 * π) * (∫ (x : Space), core (↑i) (R ↑i) x * u x) ^ 2
  have B (i : Fin 5) := partB H i.2 (R i) hu
  --> B : ∀ (i : Fin 5), Weight (ux (↑i) (R ↑i)) ∧ (Weight fun x => fb ↑i ‖x - R ↑i‖) ∧ ∫ (x : Space), fb ↑i ‖x - R ↑i‖ * u x ^ 2 ≤ ∫ (x : Space), ux (↑i) (R ↑i) x * gradSq u x
  have D x : ∑ k, pd (unit k) (fld S k) x=∑ b ∈ range 15, di b ‖x-S b‖ := by
    change ∑ k, pd (unit k) (fun x => ∑ b ∈ range 15, gx 3 b 0 (S b) x*(x k-S b k)) x=_
    --> ⊢ ∑ k, pd (unit k) (fun x => ∑ b ∈ range 15, gx 3 b 0 (S b) x * (x.ofLp k - (S b).ofLp k)) x = ∑ b ∈ range 15, di b ‖x - S b‖
    simp (disch := fun_prop) only [pd_sum]
    --> ⊢ ∑ x_1, ∑ i ∈ range 15, pd (unit x_1) (fun y => gx 3 i 0 (S i) y * (y.ofLp x_1 - (S i).ofLp x_1)) x = ∑ b ∈ range 15, di b ‖x - S b‖
    rw [sum_comm]; simp only [gx_div]; /-> ⊢ ∑ x_1 ∈ range 15, (3 * gs 3 x_1 0 0 ‖x - S x_1‖ - 2 * gs 3 x_1 (0 + 1) 2 ‖x - S x_1‖) = ∑ b ∈ range 15, di b ‖x - S b‖ -/ rfl
  refine (glue hu (fun i x => pot i ‖x-R i‖) _ _ (fun i x => gx 0 i 0 (R i) x^2) _ (fun i => pot_w _ _) (fun i => (A i).1) (fun i => (B i).2.1) (fun i => ((gs_trial H 0 0 0 (by omega) _).rapid.slow.pow 2).weight) (fun i => (B i).1) (par 1) (fld S) (fun k => Tempered.sum _ fun b hb => (gs_trial H 3 0 0 (mem_range.1 hb) _).tempered.mul (by fun_prop)) ?_).trans ?_
  --> ⊢ ∀ᵐ (x : Space), 1e-6 ≤ 1 - ∑ i, (gx 0 (↑i) 0 (R ↑i) x ^ 2 + ux (↑i) (R ↑i) x) ∧ ∑ k, fld S k x ^ 2 ≤ (1 - ∑ i, (gx 0 (↑i) 0 (R ↑i) x ^ 2 + ux (↑i) (R ↑i) x)) * (2 * (∑ i, (pot ↑i ‖x - R ↑i‖ + fa ↑i ‖x - R ↑i‖ + fb ↑i ‖x - R ↑i‖ / 2) - par 1) + ∑ k, pd (unit k) (fld S k) x)
  · filter_upwards [h] with x h
    --> x : Space;  h : Good S R x
    simpa only [D,Good,ww,ff,sum_neg_distrib,← sub_eq_add_neg,sum_range,gx,ux] using h
  --> ⊢ form₁ (fun x => ∑ i, pot ↑i ‖x - R ↑i‖) u u + ∑ i, ((∫ (x : Space), fa ↑i ‖x - R ↑i‖ * u x ^ 2) + (∫ (x : Space), fb ↑i ‖x - R ↑i‖ * u x ^ 2) / 2 - (∫ (x : Space), gx 0 (↑i) 0 (R ↑i) x ^ 2 * gradSq u x) / 2 - (∫ (x : Space), ux (↑i) (R ↑i) x * gradSq u x) / 2) ≤ …
  · unfold VV; simp only [sum_range]
    --> ⊢ … ≤ form₁ (fun x => ∑ i, pot ↑i ‖x - R ↑i‖) u u + ∑ i, 3 * zz ↑i ^ 5 / (8 * π) * (∫ (x : Space), core (↑i) (R ↑i) x * u x) ^ 2
    exact add_le_add le_rfl (sum_le_sum fun i _ => by linarith [(A i).2,(B i).2.2])
end W
end
end

-- Module P
def P.Facts : Prop :=
  (∀ «a» : ℕ, «a» < (3 : ℕ) → (∀ «j» : ℕ, «j» < (Numerics.«nn» (4 : ℕ)) → ((1 : ℝ) ≤ (Numerics.«ex» (4 : ℕ) «a» «j»)))) ∧
  (∀ «j» : ℕ, «j» < (Numerics.«nn» (5 : ℕ)) → ((-(1 : ℝ)) < (Numerics.«ex» (5 : ℕ) (0 : ℕ) «j»))) ∧
  (∀ «i» : ℕ, «i» < (200001 : ℕ) → (((0 : ℝ) < … (the rest restates the numerics in Lean)
section
noncomputable section
namespace W
open QM Numerics Finset Real
lemma erf_d (x) : HasDerivAt erf (2/√π*exp (-x^2)) x := …  -- left out, as it's much like another proof
lemma erf_m : Monotone erf := monotone_of_hasDerivAt_nonneg erf_d fun _ => by simp only [Pi.zero_apply]; positivity
open Filter in
lemma ri_eq {a z : ℝ} (ha : 0<a) (hz : 0 ≤ z) (c : Space) : ∫ x, exp (-a*‖x-c‖^2)*exp (-z*‖x-c‖) = ri a z := by
  rw [integral_sub_right_eq_self (fun x : Space => exp (-a*‖x‖^2)*exp (-z*‖x‖)),integral_fun_norm_addHaar volume (fun r => exp (-a*r^2)*exp (-z*r))]
  --> ⊢ Module.finrank ℝ Space • volume.real (Metric.ball 0 1) • ∫ (y : ℝ) in Set.Ioi 0, y ^ (Module.finrank ℝ Space - 1) • (rexp (-a * y ^ 2) * rexp (-z * y)) = ri a z
  obtain ⟨s,hs,rfl⟩ : ∃ s, 0<s ∧ a=s^2 := ⟨√a,by positivity,(sq_sqrt ha.le).symm⟩
  --> ⊢ Module.finrank ℝ Space • volume.real (Metric.ball 0 1) • ∫ (y : ℝ) in Set.Ioi 0, y ^ (Module.finrank ℝ Space - 1) • (rexp (-s ^ 2 * y ^ 2) * rexp (-z * y)) = ri (s ^ 2) z
  let K := (1/(2*s^2)+z^2/(4*s^4))*(√π/(2*s))*exp (z^2/(4*s^2))
  have T (n : ℕ) : Tendsto (fun r => r^n*(exp (-s^2*r^2)*exp (-z*r))) atTop (nhds 0) := by
    refine squeeze_zero' ?_ ?_ (tendsto_pow_mul_exp_neg_atTop_nhds_zero n)
    --> ⊢ ∀ᶠ (t : ℝ) in atTop, 0 ≤ t ^ n * (rexp (-s ^ 2 * t ^ 2) * rexp (-z * t))
    · filter_upwards [eventually_ge_atTop 0] with r h; /-> r : ℝ;  h : 0 ≤ r  ⊢ 0 ≤ r ^ n * (rexp (-s ^ 2 * r ^ 2) * rexp (-z * r)) -/ positivity
    --> ⊢ ∀ᶠ (t : ℝ) in atTop, t ^ n * (rexp (-s ^ 2 * t ^ 2) * rexp (-z * t)) ≤ t ^ n * rexp (-t)
    · filter_upwards [eventually_ge_atTop 0,eventually_ge_atTop (1/s^2)] with r h k
      --> r : ℝ;  h : 0 ≤ r;  k : 1 / s ^ 2 ≤ r
      --> ⊢ r ^ n * (rexp (-s ^ 2 * r ^ 2) * rexp (-z * r)) ≤ r ^ n * rexp (-r)
      rw [div_le_iff₀ ha] at k
      --> k : 1 ≤ r * s ^ 2
      rw [← exp_add]; gcongr; /-> ⊢ -s ^ 2 * r ^ 2 + -z * r ≤ -r -/ nlinarith
  have T2 : Tendsto erf atTop (nhds 1) := by simpa [softCoulomb_eq_erf] using tendsto_softCoulomb one_pos
  have I := integral_Ioi_of_hasDerivAt_of_nonneg' (a := 0) (g' := fun r => r^2*(exp (-s^2*r^2)*exp (-z*r))) (fun r _ => ?_) (fun r _ => by positivity)
    ((((T 1).const_mul (-1/(2*s^2))).add ((T 0).const_mul (z/(4*s^4)))).add ((T2.comp (tendsto_atTop_add_const_right _ (z/(2*s)) (tendsto_id.const_mul_atTop hs))).const_mul K))
  --> I : ∫ (x : ℝ) in Set.Ioi 0, x ^ 2 * (rexp (-s ^ 2 * x ^ 2) * rexp (-z * x)) = -1 / (2 * s ^ 2) * 0 + z / (4 * s ^ 4) * 0 + K * 1 - (-1 / (2 * s ^ 2) * (0 ^ 1 * (rexp (-s ^ 2 * 0 ^ 2) * rexp (-z * 0))) + z / (4 * s ^ 4) * (0 ^ 0 * (rexp (-s ^ 2 * 0 ^ 2) * rexp (-z * 0))) + K * (erf ∘ fun x => s * id x + z / (2 * s)) 0)
  · simp only [finrank_euclideanSpace_fin,smul_eq_mul,Nat.reduceSub,I]
    --> ⊢ 3 • (volume.real (Metric.ball 0 1) * (-1 / (2 * s ^ 2) * 0 + z / (4 * s ^ 4) * 0 + K * 1 - (-1 / (2 * s ^ 2) * (0 ^ 1 * (rexp (-s ^ 2 * 0 ^ 2) * rexp (-z * 0))) + z / (4 * s ^ 4) * (0 ^ 0 * (rexp (-s ^ 2 * 0 ^ 2) * rexp (-z * 0))) + K * (erf ∘ fun x => s * id x + z / (2 * s)) 0))) = ri (s ^ 2) z
    simp [Measure.real,EuclideanSpace.volume_ball_fin_three,ri,sqrt_sq hs.le,K]
    --> ⊢ 3 * ((ENNReal.ofReal (π * 4 / 3)).toReal * (((s ^ 2)⁻¹ * 2⁻¹ + z ^ 2 / (4 * s ^ 4)) * (√π / (2 * s)) * rexp (z ^ 2 / (4 * s ^ 2)) - (z / (4 * s ^ 4) + ((s ^ 2)⁻¹ * 2⁻¹ + z ^ 2 / (4 * s ^ 4)) * (√π / (2 * s)) * rexp (z ^ 2 / (4 * s ^ 2)) * erf (z / (2 * s))))) = 4 * π * (((s ^ 2)⁻¹ * 2⁻¹ + z ^ 2 / (4 * (s ^ 2) ^ 2)) * (√π / (2 * s)) * rexp (z ^ 2 / (4 * s ^ 2)) * (1 - erf (z / (2 * s))) - z / (4 * (s ^ 2) ^ 2))
    rw [ENNReal.toReal_ofReal (by positivity)]; /-> ⊢ 3 * (π * 4 / 3 * …) = … -/ ring
  --> r : ℝ;  x✝ : r ∈ Set.Ici 0
  --> ⊢ HasDerivAt (fun x => -1 / (2 * s ^ 2) * (x ^ 1 * (rexp (-s ^ 2 * x ^ 2) * rexp (-z * x))) + z / (4 * s ^ 4) * (x ^ 0 * (rexp (-s ^ 2 * x ^ 2) * rexp (-z * x))) + K * (erf ∘ fun x => s * id x + z / (2 * s)) x) (r ^ 2 * (rexp (-s ^ 2 * r ^ 2) * rexp (-z * r))) r
  · have D (n : ℕ) := (hasDerivAt_pow n r).fun_mul (((hasDerivAt_pow 2 r).const_mul (-s^2)).exp.fun_mul ((hasDerivAt_id' r).const_mul (-z)).exp)
    --> D : ∀ (n : ℕ), HasDerivAt (fun i => i ^ n * (rexp (-s ^ 2 * i ^ 2) * rexp (-z * i))) (↑n * r ^ (n - 1) * (rexp (-s ^ 2 * r ^ 2) * rexp (-z * r)) + r ^ n * (rexp (-s ^ 2 * r ^ 2) * (-s ^ 2 * (↑2 * r ^ (2 - 1))) * rexp (-z * r) + rexp (-s ^ 2 * r ^ 2) * (rexp (-z * r) * (-z * 1)))) r
    refine ((((D 1).const_mul _).fun_add ((D 0).const_mul _)).fun_add (((erf_d _).comp r (((hasDerivAt_id' r).const_mul s).add_const (z/(2*s)))).const_mul K)).congr_deriv ?_
    rw [show -(s*r+z/(2*s))^2= -s^2*r^2+ -z*r-z^2/(4*s^2) by field_simp; ring,exp_sub,exp_add]
    norm_num [K]; field_simp; /-> ⊢ -(s ^ 2 * (1 + r * (-(2 * s ^ 2 * r) + -z)) * 4) + 2 * z * (-(2 * s ^ 2 * r) + -z) + (s ^ 2 * 4 + 2 * z ^ 2) = 2 * s ^ 4 * r ^ 2 * 4 -/ ring
lemma ov_eq (H : G.Facts) (k l : ℕ) {a} (ha : a<3) {z : ℝ} (hz : 0 ≤ z) (c : Space) (hk : k<5 := by omega) (hl : l<5 := by omega) : Integrable (fun x => gs k a 0 0 ‖x-c‖*gs l a 0 0 ‖x-c‖*exp (-z*‖x-c‖)) ∧ ∫ x, gs k a 0 0 ‖x-c‖*gs l a 0 0 ‖x-c‖*exp (-z*‖x-c‖) = ov k l a z := by
  have e r : gs k a 0 0 r*gs l a 0 0 r*exp (-z*r)=∑ i ∈ range (nn k) ×ˢ range (nn l), co k a i.1*co l a i.2*(exp (-(ex k a i.1+ex l a i.2)*r^2)*exp (-z*r)) := by
    rw [gs,gs,sum_mul_sum,← sum_product',sum_mul]; refine sum_congr rfl fun _ _ => ?_
    --> x✝¹ : ℕ × ℕ;  x✝ : x✝¹ ∈ range (nn k) ×ˢ range (nn l)
    --> ⊢ co k a x✝¹.1 * ex k a x✝¹.1 ^ 0 * (r ^ 0 * rexp (-ex k a x✝¹.1 * r ^ 2)) * (co l a x✝¹.2 * ex l a x✝¹.2 ^ 0 * (r ^ 0 * rexp (-ex l a x✝¹.2 * r ^ 2))) * rexp (-z * r) = co k a x✝¹.1 * co l a x✝¹.2 * (rexp (-(ex k a x✝¹.1 + ex l a x✝¹.2) * r ^ 2) * rexp (-z * r))
    rw [neg_add,add_mul,exp_add]; /-> ⊢ … = co k a x✝¹.1 * co l a x✝¹.2 * (rexp (-ex k a x✝¹.1 * r ^ 2) * rexp (-ex l a x✝¹.2 * r ^ 2) * rexp (-z * r)) -/ ring
  have p i (h : i ∈ range (nn k) ×ˢ range (nn l)) : 0<ex k a i.1+ex l a i.2 := add_pos (expos H hk (by omega) (mem_product.1 h).1) (expos H hl (by omega) (mem_product.1 h).2)
  have s : Slow fun x : Space => exp (-z*‖x-c‖) := .of_bounded (by fun_prop) 1 fun x => by simp; /-> x : Space  ⊢ 0 ≤ z * ‖x - c‖ -/ positivity
  have I {b : ℝ} (h : 0<b) : Integrable fun x => exp (-b*‖x-c‖^2)*exp (-z*‖x-c‖) := (Rapid.mul_slow (by fun_prop (disch := positivity)) s).integrable
  simp only [e]
  --> ⊢ Integrable (fun x => ∑ i ∈ range (nn k) ×ˢ range (nn l), co k a i.1 * co l a i.2 * (rexp (-(ex k a i.1 + ex l a i.2) * ‖x - c‖ ^ 2) * rexp (-z * ‖x - c‖))) volume ∧ ∫ (x : Space), ∑ i ∈ range (nn k) ×ˢ range (nn l), co k a i.1 * co l a i.2 * (rexp (-(ex k a i.1 + ex l a i.2) * ‖x - c‖ ^ 2) * rexp (-z * ‖x - c‖)) = ov k l a z
  refine ⟨integrable_finsetSum _ fun i h => (I (p i h)).const_mul _,?_⟩
  --> ⊢ ∫ (x : Space), ∑ i ∈ range (nn k) ×ˢ range (nn l), co k a i.1 * co l a i.2 * (rexp (-(ex k a i.1 + ex l a i.2) * ‖x - c‖ ^ 2) * rexp (-z * ‖x - c‖)) = ov k l a z
  rw [integral_finsetSum _ fun i h => (I (p i h)).const_mul _,ov,← sum_product']
  --> ⊢ ∑ i ∈ range (nn k) ×ˢ range (nn l), ∫ (a_1 : Space), co k a i.1 * co l a i.2 * (rexp (-(ex k a i.1 + ex l a i.2) * ‖a_1 - c‖ ^ 2) * rexp (-z * ‖a_1 - c‖)) = ∑ x ∈ range (nn k) ×ˢ range (nn l), co k a x.1 * co l a x.2 * ri (ex k a x.1 + ex l a x.2) z
  exact sum_congr rfl fun i h => by rw [integral_const_mul,ri_eq (p i h) hz]
lemma gint {a b : ℝ} (h : 0<a+b) (A B : Space) : ∫ x, exp (-a*‖x-A‖^2)*exp (-b*‖x-B‖^2) = √(π/(a+b))^3*exp (-(a*b/(a+b))*‖B-A‖^2) := by
  have := gto_overlap (A := A) (B := B) (l := 0) (m := 0) h
  --> this : ∫ (x : Space), gto a A 0 x * gto b B 0 x = ∏ k, qm_overlap a (A.ofLp k) (0 k) b (B.ofLp k) (0 k)
  simp only [gto,Pi.zero_apply,pow_zero,prod_const_one,one_mul] at this
  --> this : ∫ (x : Space), rexp (-a * ‖x - A‖ ^ 2) * rexp (-b * ‖x - B‖ ^ 2) = ∏ x, qm_overlap a (A.ofLp x) 0 b (B.ofLp x) 0
  have e h u v : qm_expansion 0 0 0 h u v=1 := by rw [qm_expansion]; /-> ⊢ (if 0 + 0 < 0 then 0 else if 0 > 0 then (if 0 = 0 then 0 else h * qm_expansion (0 - 1) 0 (0 - 1) h u v) + u * qm_expansion (0 - 1) 0 0 h u v + ↑(0 + 1) * qm_expansion (0 - 1) 0 (0 + 1) h u v else if 0 > 0 then (if 0 = 0 then 0 else h * qm_expansion 0 (0 - 1) (0 - 1) h u v) + v * qm_expansion 0 (0 - 1) 0 h u v + ↑(0 + 1) * qm_expansion 0 (0 - 1) (0 + 1) h u v else 1) = 1 -/ simp
  rw [this,norm_sub_rev]
  --> ⊢ ∏ x, qm_overlap a (A.ofLp x) 0 b (B.ofLp x) 0 = √(π / (a + b)) ^ 3 * rexp (-(a * b / (a + b)) * ‖A - B‖ ^ 2)
  simp only [qm_overlap,qm_product,e,Fin.prod_univ_three,EuclideanSpace.norm_sq_eq,Fin.sum_univ_three,mul_add,exp_add,PiLp.sub_apply,norm_eq_abs,sq_abs]; ring
def gp (p q b : ℝ) (c : Space) (y : Config 2) := exp (-p*‖y 0-c‖^2)*(exp (-q*‖y 1-c‖^2)*exp (-b*‖y 1-y 0‖^2))
def Ev (f : Config 2 → ℝ) (v : ℝ) : Prop := Integrable f ∧ ∫ x, f x=v
lemma Ev.sum {s : Finset ℕ} {f : ℕ → Config 2 → ℝ} {v : ℕ → ℝ} (h : ∀ i ∈ s, Ev (f i) (v i)) : Ev (fun x => ∑ i ∈ s, f i x) (∑ i ∈ s, v i) :=
  ⟨integrable_finsetSum _ fun i k => (h i k).1,(integral_finsetSum _ fun i k => (h i k).1).trans (sum_congr rfl fun i k => (h i k).2)⟩
lemma gp_eq {p q b : ℝ} (hp : 2 ≤ p) (hq : 2 ≤ q) (hb : -1<b) (c t) : Ev (fun y => t*gp p q b c y) (t*g2 p q b) := by
  have I : Integrable (gp p q b c) := by
    obtain ⟨e,e0,e1,e2⟩ : ∃ e : ℝ, 0<e ∧ e ≤ 1 ∧ e ≤ b+1 := ⟨min 1 (b+1),lt_min one_pos (by linarith),min_le_left _ _,min_le_right _ _⟩
    have F (f : Space → ℝ) (h : Rapid f) : Integrable fun y : Config 2 => f (y 0)*f (y 1) := by fun_prop
    refine (F (fun x => exp (-e*‖x-c‖^2)) (by fun_prop (disch := positivity))).mono' (Continuous.aestronglyMeasurable (by unfold gp; fun_prop)) (.of_forall fun y => ?_)
    --> y : Config 2  ⊢ ‖gp p q b c y‖ ≤ rexp (-e * ‖y 0 - c‖ ^ 2) * rexp (-e * ‖y 1 - c‖ ^ 2)
    simp only [gp,← exp_add,norm_eq_abs,abs_exp,exp_le_exp]
    --> ⊢ -p * ‖y 0 - c‖ ^ 2 + (-q * ‖y 1 - c‖ ^ 2 + -b * ‖y 1 - y 0‖ ^ 2) ≤ -e * ‖y 0 - c‖ ^ 2 + -e * ‖y 1 - c‖ ^ 2
    have := norm_sub_le (y 1-c) (y 0-c)
    --> this : ‖y 1 - c - (y 0 - c)‖ ≤ ‖y 1 - c‖ + ‖y 0 - c‖
    rw [sub_sub_sub_cancel_right] at this
    --> this : ‖y 1 - y 0‖ ≤ ‖y 1 - c‖ + ‖y 0 - c‖
    have : ‖y 1-y 0‖^2 ≤ 2*‖y 1-c‖^2+2*‖y 0-c‖^2 := by nlinarith [norm_nonneg (y 1-y 0),sq_nonneg (‖y 1-c‖-‖y 0-c‖)]
    nlinarith [sq_nonneg ‖y 1-y 0‖,sq_nonneg ‖y 1-c‖,sq_nonneg ‖y 0-c‖]
  refine ⟨I.const_mul t,?_⟩
  --> ⊢ ∫ (x : Config 2), (fun y => t * gp p q b c y) x = t * g2 p q b
  have u : 0<q+b := by linarith
  have v : 0<p+q*b/(q+b) := by rw [add_div' _ _ _ u.ne']; /-> ⊢ 0 < (p * (q + b) + q * b) / (q + b) -/ exact div_pos (by nlinarith) u
  rw [integral_const_mul,(integral_two_particles I).1]
  --> ⊢ t * ∫ (y : Space) (z : Space), gp p q b c ![y, z] = t * g2 p q b
  simp only [gp,Matrix.cons_val_zero,Matrix.cons_val_one,integral_const_mul,gint u]
  --> ⊢ t * ∫ (y : Space), rexp (-p * ‖y - c‖ ^ 2) * (√(π / (q + b)) ^ 3 * rexp (-(q * b / (q + b)) * ‖y - c‖ ^ 2)) = t * g2 p q b
  simp only [mul_left_comm (exp _) (√_^3),integral_const_mul,gint v]
  --> ⊢ t * (√(π / (q + b)) ^ 3 * (√(π / (p + q * b / (q + b))) ^ 3 * rexp (-(p * (q * b / (q + b)) / (p + q * b / (q + b))) * ‖c - c‖ ^ 2))) = t * g2 p q b
  simp [g2]
lemma qi_eq (K : P.Facts) {a} (ha : a<3) (c : Space) : Ev (fun y => gs 4 a 0 0 ‖y 1-c‖*gs 4 a 0 0 ‖y 1-c‖*gs 4 a 0 0 ‖y 0-c‖*gs 4 a 0 0 ‖y 0-c‖*gs 5 0 0 0 ‖y 1-y 0‖) (qi a) := by
  have e {i} (h : i ∈ range (nn 4)) := K.1 a ha i (mem_range.1 h)
  --> e : ∀ {i : ℕ}, i ∈ range (nn 4) → 1 ≤ ex 4 a i
  have := Ev.sum fun m (hm : m ∈ range (nn 5)) => Ev.sum fun i hi => Ev.sum fun j hj => Ev.sum fun k hk => Ev.sum fun l hl => gp_eq (one_add_one_eq_two.ge.trans (add_le_add (e hi) (e hj))) (one_add_one_eq_two.ge.trans (add_le_add (e hk) (e hl))) (K.2.1 m (mem_range.1 hm)) c (co 5 0 m*co 4 a i*co 4 a j*co 4 a k*co 4 a l)
  refine (congrArg (Ev · (qi a)) (funext fun y => ?_)).mpr this
  --> y : Config 2
  --> ⊢ … = ∑ i ∈ range (nn 5), ∑ i_1 ∈ range (nn 4), ∑ i_2 ∈ range (nn 4), ∑ i_3 ∈ range (nn 4), ∑ i_4 ∈ range (nn 4), co 5 0 i * co 4 a i_1 * co 4 a i_2 * co 4 a i_3 * co 4 a i_4 * gp (ex 4 a i_1 + ex 4 a i_2) (ex 4 a i_3 + ex 4 a i_4) (ex 5 0 i) c y
  rw [gs.eq_1 5,mul_sum]; refine sum_congr rfl fun m _ => ?_
  --> m : ℕ;  x✝ : m ∈ range (nn 5)
  --> ⊢ … * (co 5 0 m * ex 5 0 m ^ 0 * (‖y 1 - y 0‖ ^ 0 * rexp (-ex 5 0 m * ‖y 1 - y 0‖ ^ 2))) = ∑ i ∈ range (nn 4), ∑ i_1 ∈ range (nn 4), ∑ i_2 ∈ range (nn 4), ∑ i_3 ∈ range (nn 4), co 5 0 m * co 4 a i * co 4 a i_1 * co 4 a i_2 * co 4 a i_3 * gp (ex 4 a i + ex 4 a i_1) (ex 4 a i_2 + ex 4 a i_3) (ex 5 0 m) c y
  iterate 3
    conv_lhs => enter [1,2]; rw [gs]
    rw [mul_sum,sum_mul]; refine sum_congr rfl fun _ _ => ?_
    conv_lhs => rw [mul_assoc]
  --> x✝⁴ : x✝⁵ ∈ range (nn 4);  x✝² : x✝³ ∈ range (nn 4);  x✝ : x✝¹ ∈ range (nn 4)  ⊢ (long)
  rw [gs,sum_mul]; refine sum_congr rfl fun _ _ => ?_
  --> x✝⁶ : x✝⁷ ∈ range (nn 4)  ⊢ (long)
  simp only [gp,neg_add,add_mul,exp_add]; ring
def gt (a : ℕ) (c x : Space) := if ‖x-c‖ ≤ 2 then gs 4 a 0 0 ‖x-c‖ else 0
lemma gt_r (H : G.Facts) {a} (ha : a<3) (c) : Rapid (gt a c) := by
  have t := (gs_trial H 4 0 0 (b := a) (by omega) c).rapid
  --> t : Rapid fun x => gs 4 a 0 0 ‖x - c‖
  refine t.abs.mono (Measurable.ite (measurableSet_le (by fun_prop) measurable_const) t.measurable measurable_const) fun x => ?_
  --> x : Space  ⊢ |gt a c x| ≤ |gs 4 a 0 0 ‖x - c‖|
  unfold gt; /-> ⊢ |if ‖x - c‖ ≤ 2 then gs 4 a 0 0 ‖x - c‖ else 0| ≤ |gs 4 a 0 0 ‖x - c‖| -/ split_ifs <;> simp
lemma core_r (H : G.Facts) {a} (ha : a<3) (c) : Rapid (core a c) := by
  have := zpos a
  --> this : 0 < zz a
  exact Rapid.mul_slow (by fun_prop (disch := positivity)) (gs_trial H 0 0 0 (b := a) (by omega) c).rapid.slow
lemma gt_n (H : G.Facts) (K : P.Facts) {a} (ha : a<3) (c) : ∫ x, gt a c x*gt a c x ≤ 1 := by
  obtain ⟨i,e⟩ := ov_eq H 4 4 ha le_rfl c
  --> i : Integrable (fun x => gs 4 a 0 0 ‖x - c‖ * gs 4 a 0 0 ‖x - c‖ * rexp (-0 * ‖x - c‖)) volume
  --> e : ∫ (x : Space), gs 4 a 0 0 ‖x - c‖ * gs 4 a 0 0 ‖x - c‖ * rexp (-0 * ‖x - c‖) = ov 4 4 a 0
  have := gt_r H ha c
  --> this : Rapid (gt a c)
  refine (integral_mono (by fun_prop) i fun x => ?_).trans (e.le.trans (K.2.2.2.1 a ha).2.1)
  --> x : Space  ⊢ gt a c x * gt a c x ≤ gs 4 a 0 0 ‖x - c‖ * gs 4 a 0 0 ‖x - c‖ * rexp (-0 * ‖x - c‖)
  simp only [gt]; /-> ⊢ ((if ‖x - c‖ ≤ 2 then gs 4 a 0 0 ‖x - c‖ else 0) * if ‖x - c‖ ≤ 2 then gs 4 a 0 0 ‖x - c‖ else 0) ≤ … -/ split_ifs <;> simp [mul_self_nonneg]
def hh (a : ℕ) (c x : Space) := core a c x-ss a*gt a c x
lemma hh_r (H : G.Facts) {a} (ha : a<3) (c) : Rapid (hh a c) := by
  have := gt_r H ha c
  --> this : Rapid (gt a c)
  have := core_r H ha c
  --> this : Rapid (core a c)
  unfold hh; /-> ⊢ Rapid fun x => core a c x - ss a * gt a c x -/ fun_prop
lemma hh_n (H : G.Facts) {a} (ha : a<3) (c) : ∫ x, hh a c x^2 ≤ nb a := by
  have z : 3 ≤ zz a := by unfold zz; /-> ⊢ 3 ≤ if a = 0 then 4 else if a < 3 then 3 else 1 -/ split_ifs <;> norm_num
  obtain ⟨i1,e1⟩ := ov_eq H 0 0 ha (z := 2*zz a) (by linarith) c
  --> i1 : Integrable (fun x => gs 0 a 0 0 ‖x - c‖ * gs 0 a 0 0 ‖x - c‖ * rexp (-(2 * zz a) * ‖x - c‖)) volume
  --> e1 : ∫ (x : Space), gs 0 a 0 0 ‖x - c‖ * gs 0 a 0 0 ‖x - c‖ * rexp (-(2 * zz a) * ‖x - c‖) = ov 0 0 a (2 * zz a)
  obtain ⟨i2,e2⟩ := ov_eq H 0 4 ha (z := zz a) (by linarith) c
  --> i2 : Integrable (fun x => gs 0 a 0 0 ‖x - c‖ * gs 4 a 0 0 ‖x - c‖ * rexp (-zz a * ‖x - c‖)) volume
  --> e2 : ∫ (x : Space), gs 0 a 0 0 ‖x - c‖ * gs 4 a 0 0 ‖x - c‖ * rexp (-zz a * ‖x - c‖) = ov 0 4 a (zz a)
  obtain ⟨i3,e3⟩ := ov_eq H 4 4 ha le_rfl c
  --> i3 : Integrable (fun x => gs 4 a 0 0 ‖x - c‖ * gs 4 a 0 0 ‖x - c‖ * rexp (-0 * ‖x - c‖)) volume
  --> e3 : ∫ (x : Space), gs 4 a 0 0 ‖x - c‖ * gs 4 a 0 0 ‖x - c‖ * rexp (-0 * ‖x - c‖) = ov 4 4 a 0
  obtain ⟨i4,e4⟩ := ov_eq H 0 0 ha (z := 2*zz a-6) (by linarith) c
  --> i4 : Integrable (fun x => gs 0 a 0 0 ‖x - c‖ * gs 0 a 0 0 ‖x - c‖ * rexp (-(2 * zz a - 6) * ‖x - c‖)) volume
  --> e4 : ∫ (x : Space), gs 0 a 0 0 ‖x - c‖ * gs 0 a 0 0 ‖x - c‖ * rexp (-(2 * zz a - 6) * ‖x - c‖) = ov 0 0 a (2 * zz a - 6)
  have j2 := i2.const_mul (2*ss a)
  --> j2 : Integrable (fun x => 2 * ss a * (gs 0 a 0 0 ‖x - c‖ * gs 4 a 0 0 ‖x - c‖ * rexp (-zz a * ‖x - c‖))) volume
  have j3 := i3.const_mul (ss a^2)
  --> j3 : Integrable (fun x => ss a ^ 2 * (gs 4 a 0 0 ‖x - c‖ * gs 4 a 0 0 ‖x - c‖ * rexp (-0 * ‖x - c‖))) volume
  have j4 := i4.const_mul (exp (-12))
  --> j4 : Integrable (fun x => rexp (-12) * (gs 0 a 0 0 ‖x - c‖ * gs 0 a 0 0 ‖x - c‖ * rexp (-(2 * zz a - 6) * ‖x - c‖))) volume
  have := hh_r H ha c
  --> this : Rapid (hh a c)
  refine (integral_mono (by fun_prop) (((i1.sub j2).add j3).add j4) fun x => ?_).trans ?_
  --> x : Space
  --> ⊢ hh a c x ^ 2 ≤ ((((fun x => gs 0 a 0 0 ‖x - c‖ * gs 0 a 0 0 ‖x - c‖ * rexp (-(2 * zz a) * ‖x - c‖)) - fun x => 2 * ss a * (gs 0 a 0 0 ‖x - c‖ * gs 4 a 0 0 ‖x - c‖ * rexp (-zz a * ‖x - c‖))) + fun x => ss a ^ 2 * (gs 4 a 0 0 ‖x - c‖ * gs 4 a 0 0 ‖x - c‖ * rexp (-0 * ‖x - c‖))) + fun x => rexp (-12) * (gs 0 a 0 0 ‖x - c‖ * gs 0 a 0 0 ‖x - c‖ * rexp (-(2 * zz a - 6) * ‖x - c‖))) x
  · simp only [Pi.add_apply,Pi.sub_apply,hh,core,gt,neg_zero,zero_mul,exp_zero]
    --> ⊢ (rexp (-zz a * ‖x - c‖) * gs 0 a 0 0 ‖x - c‖ - ss a * if ‖x - c‖ ≤ 2 then gs 4 a 0 0 ‖x - c‖ else 0) ^ 2 ≤ … - … + ss a ^ 2 * (… * 1) + …
    generalize ‖x-c‖=r
    --> r : ℝ
    --> ⊢ (rexp (-zz a * r) * gs 0 a 0 0 r - ss a * if r ≤ 2 then gs 4 a 0 0 r else 0) ^ 2 ≤ gs 0 a 0 0 r * gs 0 a 0 0 r * rexp (-(2 * zz a) * r) - 2 * ss a * (gs 0 a 0 0 r * gs 4 a 0 0 r * rexp (-zz a * r)) + ss a ^ 2 * (gs 4 a 0 0 r * gs 4 a 0 0 r * 1) + rexp (-12) * (gs 0 a 0 0 r * gs 0 a 0 0 r * rexp (-(2 * zz a - 6) * r))
    have e : exp (-(2*zz a)*r)=exp (-zz a*r)^2 := by rw [sq,← exp_add]; congr 1; /-> ⊢ -(2 * zz a) * r = -zz a * r + -zz a * r -/ ring
    rw [e]; split_ifs with h
    --> h : r ≤ 2
    --> ⊢ (rexp (-zz a * r) * gs 0 a 0 0 r - ss a * gs 4 a 0 0 r) ^ 2 ≤ gs 0 a 0 0 r * gs 0 a 0 0 r * rexp (-zz a * r) ^ 2 - … + … + …
    · linarith [mul_nonneg (mul_pos (exp_pos (-12)) (exp_pos (-(2*zz a-6)*r))).le (sq_nonneg (gs 0 a 0 0 r))]
    --> h : ¬r ≤ 2
    --> ⊢ (rexp (-zz a * r) * gs 0 a 0 0 r - ss a * 0) ^ 2 ≤ gs 0 a 0 0 r * gs 0 a 0 0 r * rexp (-zz a * r) ^ 2 - … + … + …
    · have : exp (-zz a*r)^2 ≤ exp (-12)*exp (-(2*zz a-6)*r) := by rw [← e,← exp_add,exp_le_exp]; /-> ⊢ -(2 * zz a) * r ≤ -12 + -(2 * zz a - 6) * r -/ linarith
      linarith [mul_le_mul_of_nonneg_left this (sq_nonneg (gs 0 a 0 0 r)),sq_nonneg (exp (-zz a*r)*gs 0 a 0 0 r-ss a*gs 4 a 0 0 r)]
  --> ⊢ ∫ (x : Space), ((((fun x => gs 0 a 0 0 ‖x - c‖ * gs 0 a 0 0 ‖x - c‖ * rexp (-(2 * zz a) * ‖x - c‖)) - fun x => 2 * ss a * (gs 0 a 0 0 ‖x - c‖ * gs 4 a 0 0 ‖x - c‖ * rexp (-zz a * ‖x - c‖))) + fun x => ss a ^ 2 * (gs 4 a 0 0 ‖x - c‖ * gs 4 a 0 0 ‖x - c‖ * rexp (-0 * ‖x - c‖))) + fun x => rexp (-12) * (gs 0 a 0 0 ‖x - c‖ * gs 0 a 0 0 ‖x - c‖ * rexp (-(2 * zz a - 6) * ‖x - c‖))) x ≤ nb a
  · rw [integral_add' ((i1.sub j2).add j3) j4,integral_add' (i1.sub j2) j3,integral_sub' i1 j2]
    simp only [integral_const_mul,e1,e2,e3,e4,nb,le_refl]
def wr (r : ℝ) := 1/r-softCoulomb (1/√(par 0+par 0)) r
lemma wr_pos {r} (h : 0<r) : 0 ≤ wr r := sub_nonneg.2 (softCoulomb_le _ h)
lemma qw (K : P.Facts) {r : ℝ} (h : 0<r) (k : r ≤ 4) : 1 ≤ gs 5 0 0 0 r*wr r := by
  have f := Nat.floor_le (a := 50000*r) (by positivity)
  --> f : ↑⌊50000 * r⌋₊ ≤ 50000 * r
  have g := Nat.lt_floor_add_one (50000*r)
  --> g : 50000 * r < ↑⌊50000 * r⌋₊ + 1
  generalize ⌊50000*r⌋₊=i at *
  --> i : ℕ;  f : ↑i ≤ 50000 * r;  g : 50000 * r < ↑i + 1
  obtain ⟨p,q⟩ := K.2.2.1 i (by rify; /-> ⊢ ↑i < 200001 -/ linarith)
  --> p : 0 < gl 5 0 0 0 (↑i / 50000) (↑(i + 1) / 50000)
  --> q : ↑(i + 1) / 50000 ≤ gl 5 0 0 0 (↑i / 50000) (↑(i + 1) / 50000) * (1 - erf (1 / √(par 0 + par 0) * (↑(i + 1) / 50000)))
  push_cast at p q
  --> p : 0 < gl 5 0 0 0 (↑i / 50000) ((↑i + 1) / 50000)
  --> q : (↑i + 1) / 50000 ≤ gl 5 0 0 0 (↑i / 50000) ((↑i + 1) / 50000) * (1 - erf (1 / √(par 0 + par 0) * ((↑i + 1) / 50000)))
  have l : r ≤ (i+1)/50000 := by linarith
  have E := (gs_enc (r := i/50000) (R := (i+1)/50000) (x := r) ⟨by positivity,by linarith,fun _ => l,fun n => (n (by linarith)).elim⟩ 5 0 0 0 (by omega) fun n => (n (by linarith)).elim).1
  --> E : gl 5 0 0 0 (↑i / 50000) ((↑i + 1) / 50000) ≤ gs 5 0 0 0 r
  have m := erf_m (mul_le_mul_of_nonneg_left l (by positivity : 0 ≤ 1/√(par 0+par 0)))
  --> m : erf (1 / √(par 0 + par 0) * r) ≤ erf (1 / √(par 0 + par 0) * ((↑i + 1) / 50000))
  rw [wr,softCoulomb_eq_erf _ h.ne',← sub_div,← mul_div_assoc,one_le_div h]
  --> ⊢ r ≤ gs 5 0 0 0 r * (1 - erf (1 / √(par 0 + par 0) * r))
  exact (l.trans q).trans (mul_le_mul E (by linarith) (nonneg_of_mul_nonneg_right (by linarith) p) (by linarith))
lemma qpos (K : P.Facts) {r : ℝ} (h : 0<r) : 0 ≤ gs 5 0 0 0 r := by
  rcases le_total r 4 with k|k
  --> k : r ≤ 4
  · have := qw K h k
    --> this : 1 ≤ gs 5 0 0 0 r * wr r
    have := wr_pos h
    --> this : 0 ≤ wr r
    by_contra n; /-> n : ¬0 ≤ gs 5 0 0 0 r  ⊢ False -/ nlinarith
  --> k : 4 ≤ r
  refine K.2.2.2.2.1.trans (sum_le_sum fun j hj => ?_)
  --> j : ℕ;  hj : j ∈ range (nn 5)
  --> ⊢ (if co 5 0 j * ex 5 0 j ≤ 0 then co 5 0 j * rexp (-ex 5 0 j * 16) else 0) ≤ co 5 0 j * ex 5 0 j ^ 0 * (r ^ 0 * rexp (-ex 5 0 j * r ^ 2))
  have s : 16 ≤ r^2 := by nlinarith
  simp only [pow_zero,mul_one,one_mul]
  --> ⊢ … ≤ co 5 0 j * rexp (-ex 5 0 j * r ^ 2)
  rcases K.2.2.2.2.2.1 j (mem_range.1 hj) with c|⟨c,e⟩
  --> c : 0 < co 5 0 j
  · split_ifs with e
    --> e : co 5 0 j * ex 5 0 j ≤ 0  ⊢ co 5 0 j * rexp (-ex 5 0 j * 16) ≤ co 5 0 j * rexp (-ex 5 0 j * r ^ 2)
    · exact mul_le_mul_of_nonneg_left (exp_le_exp.2 (by nlinarith [nonpos_of_mul_nonpos_right e c])) c.le
    --> e : ¬co 5 0 j * ex 5 0 j ≤ 0  ⊢ 0 ≤ co 5 0 j * rexp (-ex 5 0 j * r ^ 2)
    · positivity
  --> c : co 5 0 j ≤ 0;  e : 0 ≤ ex 5 0 j
  · rw [if_pos (mul_nonpos_of_nonpos_of_nonneg c e)]
    --> ⊢ co 5 0 j * rexp (-ex 5 0 j * 16) ≤ co 5 0 j * rexp (-ex 5 0 j * r ^ 2)
    exact mul_le_mul_of_nonpos_left (exp_le_exp.2 (by nlinarith)) c
lemma cwp (a) : 0<cw a := by have := zpos a; unfold cw; /-> this : 0 < zz a  ⊢ 0 < 3 * zz a ^ 5 / (8 * π) -/ positivity
lemma Jp (K : P.Facts) {a} (ha : a<3) : 0<JJ a := lt_of_le_of_lt (by have := cwp a; positivity) (K.2.2.2.1 a ha).2.2
def w2 (y : Config 2) := wr ‖y 1-y 0‖
@[fun_prop] lemma w2_w : Weight w2 := by unfold w2 wr; /-> ⊢ Weight fun y => 1 / ‖y 1 - y 0‖ - softCoulomb (1 / √(par 0 + par 0)) ‖y 1 - y 0‖ -/ fun_prop
lemma ae2 : ∀ᵐ y : Config 2, 0<‖y 1-y 0‖ := ae_distinct.mono fun _ h => norm_sub_pos_iff.2 (h 1 0 (by decide))
def wl (c : Space) (u : Config 2 → ℝ) := {y : Config 2 | ‖y 0-c‖ ≤ 2}.indicator fun y => w2 y*u y^2
lemma wl_i (c) {u} (hu : Test u) : Integrable (wl c u) := Integrable.indicator (by fun_prop) (measurableSet_le (by fun_prop) measurable_const)
lemma pair1 (H : G.Facts) (K : P.Facts) {a} (ha : a<3) (c) {u} (hu : Test u) : JJ a*(∫ y : Config 2, gt a c (y 0)*gt a c (y 1)*u y)^2 ≤ ∫ y, wl c u y := by
  have I : Integrable fun y : Config 2 => gt a c (y 0)*gt a c (y 1)*u y := by
    have := gt_r H ha c
    --> this : Rapid (gt a c)
    generalize gt a c=f at *; /-> f : Space → ℝ;  this : Rapid f  ⊢ Integrable (fun y => f (y 0) * f (y 1) * u y) volume -/ fun_prop
  obtain ⟨i,e⟩ := qi_eq K ha c
  --> i : Integrable (fun y => gs 4 a 0 0 ‖y 1 - c‖ * gs 4 a 0 0 ‖y 1 - c‖ * gs 4 a 0 0 ‖y 0 - c‖ * gs 4 a 0 0 ‖y 0 - c‖ * gs 5 0 0 0 ‖y 1 - y 0‖) volume
  --> e : ∫ (x : Config 2), (fun y => gs 4 a 0 0 ‖y 1 - c‖ * gs 4 a 0 0 ‖y 1 - c‖ * gs 4 a 0 0 ‖y 0 - c‖ * gs 4 a 0 0 ‖y 0 - c‖ * gs 5 0 0 0 ‖y 1 - y 0‖) x = qi a
  generalize E : (∫ y : Config 2, gt a c (y 0)*gt a c (y 1)*u y)=s
  --> s : ℝ;  E : ∫ (y : Config 2), gt a c (y 0) * gt a c (y 1) * u y = s
  --> ⊢ JJ a * s ^ 2 ≤ ∫ (y : Config 2), wl c u y
  have M := integral_mono_ae (I.const_mul (2*JJ a*s)) ((wl_i c hu).add (i.const_mul ((JJ a*s)^2))) (by
    --> ⊢ (fun x => 2 * JJ a * s * (gt a c (x 0) * gt a c (x 1) * u x)) ≤ᵐ[volume] wl c u + fun x => (JJ a * s) ^ 2 * (gs 4 a 0 0 ‖x 1 - c‖ * gs 4 a 0 0 ‖x 1 - c‖ * gs 4 a 0 0 ‖x 0 - c‖ * gs 4 a 0 0 ‖x 0 - c‖ * gs 5 0 0 0 ‖x 1 - x 0‖)
    filter_upwards [ae2] with y h
    --> y : Config 2;  h : 0 < ‖y 1 - y 0‖
    --> ⊢ 2 * JJ a * s * (gt a c (y 0) * gt a c (y 1) * u y) ≤ (wl c u + …) y
    have q := qpos K h
    --> q : 0 ≤ gs 5 0 0 0 ‖y 1 - y 0‖
    have w := wr_pos h
    --> w : 0 ≤ wr ‖y 1 - y 0‖
    simp only [Pi.add_apply]
    --> ⊢ … ≤ wl c u y + (JJ a * s) ^ 2 * (gs 4 a 0 0 ‖y 1 - c‖ * gs 4 a 0 0 ‖y 1 - c‖ * gs 4 a 0 0 ‖y 0 - c‖ * gs 4 a 0 0 ‖y 0 - c‖ * gs 5 0 0 0 ‖y 1 - y 0‖)
    by_cases k : ‖y 0-c‖ ≤ 2 ∧ ‖y 1-c‖ ≤ 2
    --> k : ‖y 0 - c‖ ≤ 2 ∧ ‖y 1 - c‖ ≤ 2
    · have := norm_sub_le (y 1-c) (y 0-c)
      --> this : ‖y 1 - c - (y 0 - c)‖ ≤ ‖y 1 - c‖ + ‖y 0 - c‖
      rw [sub_sub_sub_cancel_right] at this
      --> this : ‖y 1 - y 0‖ ≤ ‖y 1 - c‖ + ‖y 0 - c‖
      have m := qw K h (by linarith [k.1,k.2])
      --> m : 1 ≤ gs 5 0 0 0 ‖y 1 - y 0‖ * wr ‖y 1 - y 0‖
      have A (q w t u : ℝ) (h : 0 ≤ q) (m : 1 ≤ q*w) : 2*t*u ≤ w*u^2+q*t^2 := by
        have p : 0<q := h.lt_of_ne (by rintro rfl; /-> q : 0 ≤ gs 5 0 0 0 ‖y 1 - y 0‖;  h : 0 ≤ 0;  m : 1 ≤ 0 * w  ⊢ False -/ linarith)
        apply le_of_mul_le_mul_left _ p; /-> ⊢ q * (2 * t * u) ≤ q * (w * u ^ 2 + q * t ^ 2) -/ nlinarith [sq_nonneg (q*t-u),sq_nonneg u]
      simp only [gt,wl,Set.indicator_apply,Set.mem_setOf_eq,k,if_true,w2]
      --> ⊢ 2 * JJ a * s * (gs 4 a 0 0 ‖y 0 - c‖ * gs 4 a 0 0 ‖y 1 - c‖ * u y) ≤ wr ‖y 1 - y 0‖ * u y ^ 2 + …
      linarith [A _ _ (JJ a*s*gs 4 a 0 0 ‖y 0-c‖*gs 4 a 0 0 ‖y 1-c‖) (u y) q m]
    --> k : ¬(‖y 0 - c‖ ≤ 2 ∧ ‖y 1 - c‖ ≤ 2)
    · have z : gt a c (y 0)*gt a c (y 1)=0 := by rcases not_and_or.1 k with k|k <;> simp [gt,k]
      have : 0 ≤ wl c u y := Set.indicator_apply_nonneg fun _ => mul_nonneg w (sq_nonneg _)
      rw [z]; /-> ⊢ 2 * JJ a * s * (0 * u y) ≤ … -/ linarith [mul_nonneg q (sq_nonneg (JJ a*s*gs 4 a 0 0 ‖y 0-c‖*gs 4 a 0 0 ‖y 1-c‖))])
  --> M : ∫ (x : Config 2), 2 * JJ a * s * (gt a c (x 0) * gt a c (x 1) * u x) ≤ ∫ (x : Config 2), (wl c u + fun x => (JJ a * s) ^ 2 * (gs 4 a 0 0 ‖x 1 - c‖ * gs 4 a 0 0 ‖x 1 - c‖ * gs 4 a 0 0 ‖x 0 - c‖ * gs 4 a 0 0 ‖x 0 - c‖ * gs 5 0 0 0 ‖x 1 - x 0‖)) x
  rw [integral_add' (wl_i c hu) (i.const_mul _),integral_const_mul,integral_const_mul,e,E] at M
  --> M : 2 * JJ a * s * s ≤ (∫ (a : Config 2), wl c u a) + (JJ a * s) ^ 2 * qi a
  linarith [mul_le_mul_of_nonneg_left (K.2.2.2.1 a ha).1 (mul_nonneg (Jp K ha).le (sq_nonneg s))]
lemma pair2 (H : G.Facts) (K : P.Facts) {R : ℕ → Space} (sep : ∀ a<3, ∀ b<a, 4<‖R a-R b‖) {u} (hu : Test u) : ∑ a : Fin 3, JJ a*(∫ y : Config 2, gt a (R a) (y 0)*gt a (R a) (y 1)*u y)^2 ≤ ∫ y, w2 y*u y^2 := by
  refine (sum_le_sum fun (a : Fin 3) _ => pair1 H K a.2 (R a) hu).trans ?_
  --> ⊢ ∑ i, ∫ (y : Config 2), wl (R ↑i) u y ≤ ∫ (y : Config 2), w2 y * u y ^ 2
  rw [← integral_finsetSum _ fun _ _ => wl_i _ hu]
  --> ⊢ ∫ (a : Config 2), ∑ i, wl (R ↑i) u a ≤ ∫ (y : Config 2), w2 y * u y ^ 2
  refine integral_mono_ae (integrable_finsetSum _ fun _ _ => wl_i _ hu) (by fun_prop) ?_
  --> ⊢ (fun a => ∑ i, wl (R ↑i) u a) ≤ᵐ[volume] fun y => w2 y * u y ^ 2
  filter_upwards [ae2] with y h
  --> y : Config 2;  h : 0 < ‖y 1 - y 0‖  ⊢ ∑ i, wl (R ↑i) u y ≤ w2 y * u y ^ 2
  have p : 0 ≤ w2 y*u y^2 := mul_nonneg (wr_pos h) (sq_nonneg _)
  have S (a b : ℕ) (h : a<3 ∧ b<a := by omega) : 4<‖y 0-R a‖+‖y 0-R b‖ := by
    rw [norm_sub_rev]; /-> ⊢ 4 < ‖R a - y 0‖ + ‖y 0 - R b‖ -/ exact (sep a h.1 b h.2).trans_le (norm_sub_le_norm_sub_add_norm_sub _ _ _)
  simp only [Fin.sum_univ_three,wl,Set.indicator_apply,Set.mem_setOf_eq,Fin.val_zero,Fin.val_one,Fin.val_two]
  --> ⊢ (((if ‖y 0 - R 0‖ ≤ 2 then w2 y * u y ^ 2 else 0) + if ‖y 0 - R 1‖ ≤ 2 then w2 y * u y ^ 2 else 0) + if ‖y 0 - R 2‖ ≤ 2 then w2 y * u y ^ 2 else 0) ≤ w2 y * u y ^ 2
  split_ifs <;> linarith [S 1 0,S 2 0,S 2 1]
lemma rank2 (H : G.Facts) (K : P.Facts) {a} (ha : a<3) (c) {u : Space → ℝ} (hu : Test u) : cw a*(∫ x, core a c x*u x)^2 ≤ AA a*(∫ x, hh a c x*u x)^2+JJ a*(∫ x, gt a c x*u x)^2 := by
  have := gt_r H ha c
  --> this : Rapid (gt a c)
  have := core_r H ha c
  --> this : Rapid (core a c)
  simp (disch := fun_prop) only [hh,sub_mul,mul_assoc,integral_sub,integral_const_mul]
  --> ⊢ … ≤ AA a * ((∫ (a_1 : Space), core a c a_1 * u a_1) - ss a * ∫ (a_1 : Space), gt a c a_1 * u a_1) ^ 2 + …
  generalize (∫ x, core a c x*u x)=p
  --> p : ℝ  ⊢ cw a * p ^ 2 ≤ AA a * (p - …) ^ 2 + …
  generalize (∫ x, gt a c x*u x)=q
  --> q : ℝ  ⊢ cw a * p ^ 2 ≤ AA a * (p - ss a * q) ^ 2 + JJ a * q ^ 2
  rw [← sub_le_iff_le_add,AA,div_mul_eq_mul_div,le_div_iff₀ (sub_pos.2 (K.2.2.2.1 a ha).2.2)]
  --> ⊢ (cw a * p ^ 2 - JJ a * q ^ 2) * (JJ a - cw a * ss a ^ 2) ≤ cw a * JJ a * (p - ss a * q) ^ 2
  linarith [sq_nonneg (cw a*ss a*p-JJ a*q)]
open QM.Fock in
lemma holes {ψ : Config 11 → ℝ} (hP : Pauli 6 ψ) (r : Rapid ψ) {g : Space → ℝ} (hg : Rapid g) (n : ∫ x, g x*g x ≤ 1) {s t} (h : s≠t) : spinRdm₁ 6 ψ s g g+spinRdm₁ 6 ψ t g g-(∫ x, ψ x^2) ≤ spinRdm₂ 6 ψ s t g g g g := by
  simp only [sq]
  --> ⊢ spinRdm₁ 6 ψ s g g + spinRdm₁ 6 ψ t g g - ∫ (x : Config 11), ψ x * ψ x ≤ spinRdm₂ 6 ψ s t g g g g
  rw [← inner_destroy₁ s hP r hg hg,← inner_destroy₁ t hP r hg hg,← inner_destroy₂ s t hP r hg hg hg hg,← inner_embed hP r r]
  --> ⊢ inner ℝ ((destroy s g) (embed 6 ψ)) ((destroy s g) (embed 6 ψ)) + inner ℝ ((destroy t g) (embed 6 ψ)) ((destroy t g) (embed 6 ψ)) - inner ℝ (embed 6 ψ) (embed 6 ψ) ≤ inner ℝ ((destroy t g) ((destroy s g) (embed 6 ψ))) ((destroy t g) ((destroy s g) (embed 6 ψ)))
  generalize embed 6 ψ=v
  --> v : Fock
  --> ⊢ inner ℝ ((destroy s g) v) ((destroy s g) v) + inner ℝ ((destroy t g) v) ((destroy t g) v) - inner ℝ v v ≤ inner ℝ ((destroy t g) ((destroy s g) v)) ((destroy t g) ((destroy s g) v))
  have A s (v : Fock) : inner ℝ (create s g v) (create s g v)=(∫ x, g x*g x)*inner ℝ v v-inner ℝ (destroy s g v) (destroy s g v) := by
    rw [inner_create,destroy_create s s v hg hg,if_pos rfl,inner_sub_right,inner_smul_right,real_inner_comm (create s g _),inner_create]
  have B s (v : Fock) : inner ℝ (destroy s g v) (destroy s g v) ≤ inner ℝ v v := by
    nlinarith [A s v,real_inner_self_nonneg (x := v),real_inner_self_nonneg (x := create s g v)]
  have C := B s (create t g v)
  --> C : inner ℝ ((destroy s g) ((create t g) v)) ((destroy s g) ((create t g) v)) ≤ inner ℝ ((create t g) v) ((create t g) v)
  rw [destroy_create s t v hg hg,if_neg h,zero_smul,zero_sub,inner_neg_neg,A,A] at C
  --> C : (∫ (x : Space), g x * g x) * inner ℝ ((destroy s g) v) ((destroy s g) v) - inner ℝ ((destroy t g) ((destroy s g) v)) ((destroy t g) ((destroy s g) v)) ≤ (∫ (x : Space), g x * g x) * inner ℝ v v - inner ℝ ((destroy t g) v) ((destroy t g) v)
  nlinarith [B s v]
end W
end
end

-- Module U
def U.Facts : Prop :=
  (∀ «p» : ℕ, «p» < (Numerics.«nM») → ((0 : ℝ) < (Numerics.«be» «p»))) ∧
  (∀ «s» : ℕ, «s» < (2 : ℕ) → (∀ «i» : ℕ, «i» < (6 : ℕ) → ((0 : ℝ) < (Numerics.«oW» «s» «i» «i»)))) ∧
  (((((∑ «a» ∈ Finset.range (5 : ℕ), (∑ «b» ∈ Finset.range «a», (((Numerics.«zz» «a») * (Numerics.«zz» … (the rest restates the numerics in Lean)
section
noncomputable section
namespace W
open QM Numerics Finset Real
def pt (f : ℕ → ℝ) : Space := !₂[f 0,f 1,f 2]
def bas (p : ℕ) := gto (be p) (pt (bc p)) 0
lemma pt_a (f) (k : Fin 3) : pt f k=f k := by fin_cases k <;> rfl
lemma upper (H : U.Facts) : (molecule 11 6 (nucleiOf 5 zz nx)).groundEnergy < par 2 := by
  obtain ⟨hp,hw,hE,-⟩ := H
  --> hp : ∀ p < nM, 0 < be p;  hw : ∀ s < 2, ∀ i < 6, 0 < oW s i i
  --> hE : ∑ a ∈ range 5, ∑ b ∈ range a, zz a * zz b / √(∑ k ∈ range 3, (nx a k - nx b k) ^ 2) + ∑ p ∈ range nM, ∑ q ∈ range nM, (oD 0 p q + oD 1 p q) * oH p q + (∑ p ∈ range nM, ∑ q ∈ range nM, ∑ r ∈ range nM, ∑ s ∈ range nM, ((oD 0 p q + oD 1 p q) * (oD 0 r s + oD 1 r s) - oD 0 p s * oD 0 q r - oD 1 p s * oD 1 q r) * oG p q r s) / 2 < par 2
  have hb p (h : p<nM) : Trial (bas p) := by have := hp p h; unfold bas; /-> this : 0 < be p  ⊢ Trial (gto (be p) (pt (bc p)) 0) -/ fun_prop (disch := assumption)
  have pp {p q} (h : p ∈ range nM) (k : q ∈ range nM) := add_pos (hp p (mem_range.1 h)) (hp q (mem_range.1 k))
  --> pp : ∀ {p q : ℕ}, p ∈ range nM → q ∈ range nM → 0 < be p + be q
  have O s (hs : s<2) n (hn : n ≤ 6) : Orbitals n (combine nM bas (oU s)) := orbitals_of_gramSchmidt hb oS (oc s) (oW s)
    (fun p h q k => by simp only [bas,gto_overlap (add_pos (hp p h) (hp q k)),oS,o1,prod_range,pt_a,Pi.zero_apply])
    (fun j _ i _ => by rw [oW]; try simp only [sum_range]) (fun i p => by rw [oU]; try simp only [sum_range]) (fun i h => hw s hs i (by omega))
  have a := O 0 (by omega) 6 le_rfl
  --> a : Orbitals 6 (combine nM bas (oU 0))
  have b := O 1 (by omega) 5 (by omega)
  --> b : Orbitals 5 (combine nM bas (oU 1))
  obtain ⟨t,p,n⟩ := occupy_spec (N := 11) a b rfl
  --> t : Trial (occupy 11 6 (combine nM bas (oU 0)) (combine nM bas (oU 1)))
  --> p : Pauli 6 (occupy 11 6 (combine nM bas (oU 0)) (combine nM bas (oU 1)))
  --> n : ∫ (x : Config 11), occupy 11 6 (combine nM bas (oU 0)) (combine nM bas (oU 1)) x ^ 2 = 1
  refine (regular_molecule _ _ _).groundEnergy_lt ((smoothable_pauli 6).admits t p) ?_
  --> ⊢ (molecule 11 6 (nucleiOf 5 zz nx)).energy (occupy 11 6 (combine nM bas (oU 0)) (combine nM bas (oU 1))) < par 2 * ∫ (x : Config 11), occupy 11 6 (combine nM bas (oU 0)) (combine nM bas (oU 1)) x ^ 2
  rw [n,mul_one,← form_self,(elements_molecule 11 6 _).density hb (P := oD 0) (Q := oD 1) a b rfl (fun _ _ => rfl) (fun _ _ => rfl),nuclearRepulsion_nucleiOf]
  refine lt_of_eq_of_lt ?_ hE
  refine congrArg₂ _ (congrArg₂ _ rfl ?_) (congrArg₂ _ ?_ rfl)
  --> ⊢ ∑ p ∈ range nM, ∑ q ∈ range nM, (oD 0 p q + oD 1 p q) * form₁ (fun y => -(List.map (fun n => n.1 / ‖y - n.2‖) (nucleiOf 5 zz nx)).sum) (bas p) (bas q) = ∑ p ∈ range nM, ∑ q ∈ range nM, (oD 0 p q + oD 1 p q) * oH p q
  · refine sum_congr rfl fun p h => sum_congr rfl fun q k => congrArg _ ?_
    --> p : ℕ;  h : p ∈ range nM;  q : ℕ;  k : q ∈ range nM
    --> ⊢ form₁ (fun y => -(List.map (fun n => n.1 / ‖y - n.2‖) (nucleiOf 5 zz nx)).sum) (bas p) (bas q) = oH p q
    have u := hb p (mem_range.1 h)
    --> u : Trial (bas p)
    have v := hb q (mem_range.1 k)
    --> v : Trial (bas q)
    simp only [sum_nucleiOf]
    --> ⊢ form₁ (fun y => -∑ x ∈ range 5, zz x / ‖y - !₂[nx x 0, nx x 1, nx x 2]‖) (bas p) (bas q) = oH p q
    rw [form₁_eq (by fun_prop) u v,oH,sub_eq_add_neg]
    --> ⊢ ∑ k, (∫ (x : Space), pd (unit k) (bas p) x * pd (unit k) (bas q) x) / 2 + ∫ (x : Space), (-∑ x_1 ∈ range 5, zz x_1 / ‖x - !₂[nx x_1 0, nx x_1 1, nx x_1 2]‖) * (bas p x * bas q x) = ∑ k ∈ range 3, (∏ j ∈ range 3, if j = k then qm_slopes (be p) (bc p j) 0 (be q) (bc q j) 0 else o1 p q j) / 2 + -∑ a ∈ range 5, zz a * oV p q a
    refine congrArg₂ _ ?_ ?_
    --> ⊢ ∑ k, (∫ (x : Space), pd (unit k) (bas p) x * pd (unit k) (bas q) x) / 2 = ∑ k ∈ range 3, (∏ j ∈ range 3, if j = k then qm_slopes (be p) (bc p j) 0 (be q) (bc q j) 0 else o1 p q j) / 2
    · simp only [bas,gto_slopes (pp h k),sum_range,prod_range,pt_a,o1,Pi.zero_apply,Fin.val_inj]
    --> ⊢ … = -∑ a ∈ range 5, zz a * oV p q a
    simp only [neg_mul,integral_neg,sum_mul]
    --> ⊢ -∫ (a : Space), ∑ i ∈ range 5, zz i / ‖a - !₂[nx i 0, nx i 1, nx i 2]‖ * (bas p a * bas q a) = -∑ a ∈ range 5, zz a * oV p q a
    rw [integral_finsetSum _ (by intros; /-> a✝ : i✝ ∈ range 5  ⊢ Integrable (fun a => zz i✝ / ‖a - !₂[nx i✝ 0, nx i✝ 1, nx i✝ 2]‖ * (bas p a * bas q a)) volume -/ fun_prop)]
    --> ⊢ -∑ i ∈ range 5, ∫ (a : Space), … = -∑ a ∈ range 5, zz a * oV p q a
    refine congrArg _ (sum_congr rfl fun a _ => ?_)
    --> a : ℕ;  x✝ : a ∈ range 5
    --> ⊢ ∫ (a_1 : Space), zz a / ‖a_1 - !₂[nx a 0, nx a 1, nx a 2]‖ * (bas p a_1 * bas q a_1) = zz a * oV p q a
    simp only [div_eq_mul_one_div (zz a),mul_assoc,integral_const_mul,bas,gto_coulomb (pp h k)]
    --> ⊢ zz a * (2 * π / (be p + be q) * hermiteSum (be p) (pt (bc p)) 0 (be q) (pt (bc q)) 0 fun t => hermiteCoulomb 0 (be p + be q) t (productCentre (be p) (pt (bc p)) (be q) (pt (bc q)) - !₂[nx a 0, nx a 1, nx a 2])) = zz a * oV p q a
    simp [hermiteSum,hermiteCoulomb_zero,oV,oK,oP,productCentre,pt,sum_range_succ,prod_range_succ,mul_assoc]
  --> ⊢ ∑ p ∈ range nM, ∑ q ∈ range nM, ∑ r ∈ range nM, ∑ s ∈ range nM, ((oD 0 p q + oD 1 p q) * (oD 0 r s + oD 1 r s) - oD 0 p s * oD 0 q r - oD 1 p s * oD 1 q r) * ∫ (y : Space) (z : Space), (bas p * bas q) y * (bas r * bas s) z / ‖y - z‖ = ∑ p ∈ range nM, ∑ q ∈ range nM, ∑ r ∈ range nM, ∑ s ∈ range nM, ((oD 0 p q + oD 1 p q) * (oD 0 r s + oD 1 r s) - oD 0 p s * oD 0 q r - oD 1 p s * oD 1 q r) * oG p q r s
  · refine sum_congr rfl fun p h => sum_congr rfl fun q k => sum_congr rfl fun r l => sum_congr rfl fun s m => congrArg _ ?_
    --> p : ℕ;  h : p ∈ range nM;  q : ℕ;  k : q ∈ range nM;  r : ℕ;  l : r ∈ range nM;  s : ℕ
    --> m : s ∈ range nM
    --> ⊢ ∫ (y : Space) (z : Space), (bas p * bas q) y * (bas r * bas s) z / ‖y - z‖ = oG p q r s
    simp only [Pi.mul_apply,bas]
    --> ⊢ ∫ (y : Space) (z : Space), gto (be p) (pt (bc p)) 0 y * gto (be q) (pt (bc q)) 0 y * (gto (be r) (pt (bc r)) 0 z * gto (be s) (pt (bc s)) 0 z) / ‖y - z‖ = oG p q r s
    rw [gto_repulsion (pp h k) (pp l m)]
    simp [hermiteSum,hermiteCoulomb_zero,oG,oK,oP,productCentre,pt,sum_range_succ,prod_range_succ,mul_assoc]
end W
end
end

-- Module L
def L.Facts : Prop :=
  (∀ «a» : ℕ, «a» < (5 : ℕ) → (∀ «k» : ℕ, «k» < (3 : ℕ) → ((Numerics.«cen» «a» «k») = (Numerics.«st» «a» «k»)))) ∧
  (∀ «a» : ℕ, «a» < (2 : ℕ) → (∀ «j» : ℕ, «j» < (Numerics.«nn» (0 : ℕ)) → ((Numerics.«co» (0 : ℕ) («a» + (3 : ℕ)) «j») = (0 : ℝ)))) ∧
  (∀ «a» : ℕ, «a» < (5 : ℕ) … (the rest restates the numerics in Lean)
section
noncomputable section
namespace W
open QM Numerics Finset Real
def nuc (R : ℕ → Space) := nucleiOf 5 zz fun a k => R a (Fin.ofNat 3 k)
lemma eta3 (x : Space) : !₂[x (Fin.ofNat 3 0),x (Fin.ofNat 3 1),x (Fin.ofNat 3 2)]=x := by ext k; /-> k : Fin 3  ⊢ !₂[x.ofLp (Fin.ofNat 3 0), x.ofLp (Fin.ofNat 3 1), x.ofLp (Fin.ofNat 3 2)].ofLp k = x.ofLp k -/ fin_cases k <;> rfl
def Near (R : ℕ → Space) : Prop := ∀ a<5, ‖R a-SS a‖ ≤ 0.15
lemma dnear {R} (n : Near R) {a b} (ha : a<5) (hb : b<5) : |‖R a-R b‖-dd a b| ≤ 0.3 := by
  have : dd a b=‖SS a-SS b‖ := by simp [dd,EuclideanSpace.norm_eq,sum_range,SS,cx]
  rw [this]; refine (abs_norm_sub_norm_le _ _).trans ?_
  --> ⊢ ‖R a - R b - (SS a - SS b)‖ ≤ 0.3
  rw [sub_sub_sub_comm]; /-> ⊢ ‖R a - SS a - (R b - SS b)‖ ≤ 0.3 -/ linarith [norm_sub_le (R a-SS a) (R b-SS b),n a ha,n b hb]
def cc (a b : ℕ) (r : ℝ) := ∑ j ∈ range 5, ∑ k ∈ range 5, qq a j*softCoulomb (1/√(vv j+vv k)) r*qq b k
lemma pb_le (F : L.Facts) {R} (n : Near R) {a b} (ha : a<5) (hb : b<a) : pb a b ≤ zz a*zz b/‖R a-R b‖-cc a b ‖R a-R b‖ := by
  obtain ⟨u,v⟩ := abs_le.1 (dnear n ha (hb.trans ha))
  --> u : -0.3 ≤ ‖R a - R b‖ - dd a b;  v : ‖R a - R b‖ - dd a b ≤ 0.3
  generalize ‖R a-R b‖=r at *
  --> r : ℝ;  u : -0.3 ≤ r - dd a b;  v : r - dd a b ≤ 0.3  ⊢ pb a b ≤ zz a * zz b / r - cc a b r
  have d := F.2.2.1 a ha b hb
  --> d : 1 < dd a b
  obtain ⟨i,hi,l,h⟩ := exists_mesh_cell (dm a b) (m := 30000) (x := r) (by omega) ⟨by unfold dm; push_cast; linarith,by unfold dm; push_cast; /-> ⊢ r ≤ dd a b - 0.3 + 30000 / 50000 -/ linarith⟩
  --> i : ℕ;  hi : i < 30000;  l : dm a b i ≤ r;  h : r ≤ dm a b (i + 1)
  have I : In (dm a b i) (dm a b (i+1)) r := ⟨by unfold dm; linarith [Nat.cast_nonneg (α := ℝ) i],l,fun _ => h,fun n => (n (by unfold dm; push_cast; linarith)).elim⟩
  refine (F.2.2.2.2.1 i hi a ha b hb).trans ?_
  --> ⊢ zz a * zz b / dm a b (i + 1) + ∑ j ∈ range 5, ∑ k ∈ range 5, sl (-(qq a j * qq b k)) (vv j + vv k) (dm a b i) (dm a b (i + 1)) ≤ zz a * zz b / r - cc a b r
  simp only [cc,sub_eq_add_neg,← sum_neg_distrib]
  --> ⊢ … ≤ zz a * zz b / r + ∑ x ∈ range 5, ∑ x_1 ∈ range 5, -(qq a x * softCoulomb (1 / √(vv x + vv x_1)) r * qq b x_1)
  exact add_le_add (div_le_div_of_nonneg_left (mul_pos (zpos a) (zpos b)).le (by linarith) h) (sum_le_sum fun j _ => sum_le_sum fun k _ => (sl_le I _ _).trans_eq (by ring))
def c0 := (∑ a ∈ range 5, ∑ b ∈ range a, pb a b)-(∑ a ∈ range 5, cc a a 0)/2-11*(1/√(2*π*par 0))
lemma potb (H : G.Facts) (F : L.Facts) {R} (n : Near R) (x : Config 11) : c0+∑ i, VV R (x i)+∑ i, ∑ j ∈ Iio i, w2 ![x i,x j] ≤ (molecule 11 6 (nuc R)).potential x := by
  have O := onsager_clouds x (w := fun _ => par 0) (fun _ => H.2.1) (range 5 ×ˢ range 5) (fun p => qq p.1 p.2) (fun p => R p.1) (v := fun p => vv p.2) fun p h => H.2.2.1 _ (mem_range.1 (mem_product.1 h).2)
  --> O : ∑ i, (∑ a ∈ range 5 ×ˢ range 5, qq a.1 a.2 * softCoulomb (1 / √(par 0 + vv a.2)) ‖x i - R a.1‖ - 1 / √(2 * π * par 0)) - (∑ a ∈ range 5 ×ˢ range 5, ∑ b ∈ range 5 ×ˢ range 5, qq a.1 a.2 * softCoulomb (1 / √(vv a.2 + vv b.2)) ‖R a.1 - R b.1‖ * qq b.1 b.2) / 2 ≤ ∑ i, ∑ j < i, softCoulomb (1 / √(par 0 + par 0)) ‖x i - x j‖
  simp only [sum_product] at O
  --> O : ∑ x_1, (∑ x_2 ∈ range 5, ∑ x_3 ∈ range 5, qq x_2 x_3 * softCoulomb (1 / √(par 0 + vv x_3)) ‖x x_1 - R x_2‖ - 1 / √(2 * π * par 0)) - (∑ x ∈ range 5, ∑ x_1 ∈ range 5, ∑ x_2 ∈ range 5, ∑ x_3 ∈ range 5, qq x x_1 * softCoulomb (1 / √(vv x_1 + vv x_3)) ‖R x - R x_2‖ * qq x_2 x_3) / 2 ≤ …
  have e a : ∑ j ∈ range 5, ∑ b ∈ range 5, ∑ k ∈ range 5, qq a j*softCoulomb (1/√(vv j+vv k)) ‖R a-R b‖*qq b k=∑ b ∈ range 5, cc a b ‖R a-R b‖ := sum_comm
  have s a b : cc a b ‖R a-R b‖=cc b a ‖R b-R a‖ := by
    rw [cc,sum_comm,norm_sub_rev]; /-> ⊢ ∑ y ∈ range 5, ∑ x ∈ range 5, qq a x * softCoulomb (1 / √(vv x + vv y)) ‖R b - R a‖ * qq b y = cc b a ‖R b - R a‖ -/ exact sum_congr rfl fun j _ => sum_congr rfl fun k _ => by rw [add_comm]; /-> j : ℕ;  x✝¹ : j ∈ range 5;  k : ℕ;  x✝ : k ∈ range 5  ⊢ qq a k * softCoulomb (1 / √(vv j + vv k)) ‖R b - R a‖ * qq b j = qq b j * softCoulomb (1 / √(vv j + vv k)) ‖R b - R a‖ * qq a k -/ ring
  have t m : ∑ a ∈ range m, ∑ b ∈ range m, cc a b ‖R a-R b‖=∑ a ∈ range m, cc a a 0+2*∑ a ∈ range m, ∑ b ∈ range a, cc a b ‖R a-R b‖ := by
    induction m with
    --> ⊢ ∑ a ∈ range 0, ∑ b ∈ range 0, cc a b ‖R a - R b‖ = ∑ a ∈ range 0, cc a a 0 + 2 * ∑ a ∈ range 0, ∑ b ∈ range a, cc a b ‖R a - R b‖
    | zero => simp
    | succ m I =>
      --> I : ∑ a ∈ range m, ∑ b ∈ range m, cc a b ‖R a - R b‖ = ∑ a ∈ range m, cc a a 0 + 2 * ∑ a ∈ range m, ∑ b ∈ range a, cc a b ‖R a - R b‖
      --> ⊢ ∑ a ∈ range (m + 1), ∑ b ∈ range (m + 1), cc a b ‖R a - R b‖ = ∑ a ∈ range (m + 1), cc a a 0 + 2 * ∑ a ∈ range (m + 1), ∑ b ∈ range a, cc a b ‖R a - R b‖
      have := sum_congr (s₁ := range m) rfl fun a _ => s a m
      --> this : ∑ a ∈ range m, cc a m ‖R a - R m‖ = ∑ a ∈ range m, cc m a ‖R m - R a‖
      simp only [sum_range_succ,sum_add_distrib,sub_self,norm_zero]; /-> ⊢ ∑ x ∈ range m, ∑ b ∈ range m, cc x b ‖R x - R b‖ + ∑ b ∈ range m, cc m b ‖R m - R b‖ + (∑ x ∈ range m, cc x m ‖R x - R m‖ + cc m m 0) = ∑ a ∈ range m, cc a a 0 + cc m m 0 + 2 * (∑ a ∈ range m, ∑ b ∈ range a, cc a b ‖R a - R b‖ + ∑ b ∈ range m, cc m b ‖R m - R b‖) -/ linarith
  simp only [e,t] at O
  --> O : … - (∑ a ∈ range 5, cc a a 0 + 2 * ∑ a ∈ range 5, ∑ b ∈ range a, cc a b ‖R a - R b‖) / 2 ≤ …
  have p := sum_le_sum fun a (ha : a ∈ range 5) => sum_le_sum fun b (hb : b ∈ range a) => pb_le F n (mem_range.1 ha) (mem_range.1 hb)
  --> p : ∑ i ∈ range 5, ∑ i_1 ∈ range i, pb i i_1 ≤ ∑ i ∈ range 5, ∑ i_1 ∈ range i, (zz i * zz i_1 / ‖R i - R i_1‖ - cc i i_1 ‖R i - R i_1‖)
  have N (x y : Space) : √(∑ k ∈ range 3, (x (Fin.ofNat 3 k)-y (Fin.ofNat 3 k))^2)=‖x-y‖ := by simp [EuclideanSpace.norm_eq,sum_range]
  have w i j : w2 ![x i,x j]=wr ‖x i-x j‖ := congrArg wr (norm_sub_rev _ _)
  simp only [molecule,coulomb,nuc,sum_nucleiOf,nuclearRepulsion_nucleiOf,eta3,N,w,wr,VV,pot,c0,sum_sub_distrib,sum_const,card_univ,Fintype.card_fin,nsmul_eq_mul,Nat.cast_ofNat] at O p ⊢
  --> O : ∑ x_1, … - 11 * (1 / √(2 * π * par 0)) - … ≤ …
  --> p : … ≤ ∑ x ∈ range 5, ∑ x_1 ∈ range x, zz x * zz x_1 / ‖R x - R x_1‖ - ∑ x ∈ range 5, ∑ x_1 ∈ range x, cc x x_1 ‖R x - R x_1‖
  --> ⊢ (long)
  linarith
lemma oneN (H : G.Facts) (C : C.Facts) (K : P.Facts) (F : L.Facts) {R} (n : Near R) {ψ : Config 11 → ℝ} (t : Test ψ) (i) : par 1*(∫ x, ψ x^2) ≤ (∫ x, gradSqOf i ψ x)/2+(∫ x, VV R (x i)*ψ x^2)+(∑ a : Fin 3, AA a*rdm₁ ψ i (hh a (R a)) (hh a (R a))+∑ a : Fin 3, JJ a*rdm₁ ψ i (gt a (R a)) (gt a (R a))) := by
  have A (S : ℕ → Space) : ∀ᵐ x : Space, ∀ a, 0<‖x-S a‖ := ae_all_iff.2 fun a => (volume.ae_ne (S a)).mono fun _ h => norm_sub_pos_iff.2 h
  have g : ∀ᵐ x, Good SS R x := by filter_upwards [A R,A SS] with x a b using good ⟨H,C,n,a,b⟩
  have := lift₁ (ι := Fin 3 ⊕ Fin 3) (t := univ) (M := fun a b => if a=b then Sum.elim (fun a : Fin 3 => AA a) (fun a : Fin 3 => JJ a) a else 0) (f := Sum.elim (fun a => hh a (R a)) (fun a => gt a (R a))) (e := par 1) t i (VV_w R) (by
    --> ⊢ ∀ a ∈ univ, Weight (Sum.elim (fun a => hh (↑a) (R ↑a)) (fun a => gt (↑a) (R ↑a)) a)
    rintro (a|a) _
    --> a : Fin 3;  a✝ : Sum.inl a ∈ univ
    --> ⊢ Weight (Sum.elim (fun a => hh (↑a) (R ↑a)) (fun a => gt (↑a) (R ↑a)) (Sum.inl a))
    exacts [(hh_r H a.2 _).slow.weight,(gt_r H a.2 _).slow.weight]) (by
    --> ⊢ ∀ (u : Space → ℝ), Test u → par 1 * ∫ (y : Space), u y ^ 2 ≤ form₁ (VV R) u u + ∑ a, ∑ b, (if a = b then Sum.elim (fun a => AA ↑a) (fun a => JJ ↑a) a else 0) * ((∫ (y : Space), Sum.elim (fun a => hh (↑a) (R ↑a)) (fun a => gt (↑a) (R ↑a)) a y * u y) * ∫ (y : Space), Sum.elim (fun a => hh (↑a) (R ↑a)) (fun a => gt (↑a) (R ↑a)) b y * u y)
    intro u hu
    --> u : Space → ℝ;  hu : Test u
    refine (oneb H g hu).trans (add_le_add le_rfl ?_)
    --> ⊢ ∑ a ∈ range 5, 3 * zz a ^ 5 / (8 * π) * (∫ (x : Space), core a (R a) x * u x) ^ 2 ≤ …
    simp only [ite_mul,zero_mul,sum_ite_eq,mem_univ,if_true]
    --> ⊢ … ≤ ∑ x, Sum.elim (fun a => AA ↑a) (fun a => JJ ↑a) x * ((∫ (y : Space), Sum.elim (fun a => hh (↑a) (R ↑a)) (fun a => gt (↑a) (R ↑a)) x y * u y) * ∫ (y : Space), Sum.elim (fun a => hh (↑a) (R ↑a)) (fun a => gt (↑a) (R ↑a)) x y * u y)
    have z a (h : a<2) c x : core (a+3) c x=0 := by
      rw [core,gs,sum_eq_zero,mul_zero]; intro j hj; /-> j : ℕ;  hj : j ∈ range (nn 0)  ⊢ co 0 (a + 3) j * ex 0 (a + 3) j ^ 0 * (‖x - c‖ ^ 0 * rexp (-ex 0 (a + 3) j * ‖x - c‖ ^ 2)) = 0 -/ simp [F.2.1 a h j (mem_range.1 hj)]
    rw [sum_range_succ,sum_range_succ,sum_range,Fintype.sum_sum_type,← sum_add_distrib]
    simp only [z 0 (by omega),z 1 (by omega),zero_mul,integral_zero,zero_pow two_ne_zero,mul_zero,add_zero,← sq]
    --> ⊢ ∑ i, 3 * zz ↑i ^ 5 / (8 * π) * (∫ (x : Space), core (↑i) (R ↑i) x * u x) ^ 2 ≤ ∑ x, (Sum.elim (fun a => AA ↑a) (fun a => JJ ↑a) (Sum.inl x) * (∫ (y : Space), Sum.elim (fun a => hh (↑a) (R ↑a)) (fun a => gt (↑a) (R ↑a)) (Sum.inl x) y * u y) ^ 2 + Sum.elim (fun a => AA ↑a) (fun a => JJ ↑a) (Sum.inr x) * (∫ (y : Space), Sum.elim (fun a => hh (↑a) (R ↑a)) (fun a => gt (↑a) (R ↑a)) (Sum.inr x) y * u y) ^ 2)
    exact sum_le_sum fun a _ => rank2 H K a.2 _ hu)
  --> this : par 1 * ∫ (x : Config 11), ψ x ^ 2 ≤ ((∫ (x : Config 11), gradSqOf i ψ x) / 2 + ∫ (x : Config 11), VV R (x i) * ψ x ^ 2) + ∑ a, ∑ b, (if a = b then Sum.elim (fun a => AA ↑a) (fun a => JJ ↑a) a else 0) * rdm₁ ψ i (Sum.elim (fun a => hh (↑a) (R ↑a)) (fun a => gt (↑a) (R ↑a)) a) (Sum.elim (fun a => hh (↑a) (R ↑a)) (fun a => gt (↑a) (R ↑a)) b)
  simp only [ite_mul,zero_mul,sum_ite_eq,mem_univ,if_true] at this
  --> this : par 1 * ∫ (x : Config 11), ψ x ^ 2 ≤ … + ∑ x, Sum.elim (fun a => AA ↑a) (fun a => JJ ↑a) x * rdm₁ ψ i (Sum.elim (fun a => hh (↑a) (R ↑a)) (fun a => gt (↑a) (R ↑a)) x) (Sum.elim (fun a => hh (↑a) (R ↑a)) (fun a => gt (↑a) (R ↑a)) x)
  rw [Fintype.sum_sum_type] at this; exact this
lemma pairN (H : G.Facts) (K : P.Facts) (F : L.Facts) {R} (n : Near R) {ψ : Config 11 → ℝ} (t : Test ψ) (p : Pauli 6 ψ) : ∑ a : Fin 3, JJ a*(∑ i, rdm₁ ψ i (gt a (R a)) (gt a (R a))-∫ x, ψ x^2) ≤ ∑ i, ∑ j ∈ Iio i, ∫ x, w2 ![x i,x j]*ψ x^2 := by
  have sep a (ha : a<3) b (hb : b<a) : 4<‖R a-R b‖ := by linarith [F.2.2.2.1 a ha b hb,(abs_le.1 (dnear n (a := a) (b := b) (by omega) (by omega))).1]
  have A s r := lift_pairs (ι := Fin 3) (I := univ) (M := fun a b => if a=b then JJ a else 0) (f := fun a => gt a (R a)) (g := fun a => gt a (R a)) s r p t w2_w (fun a _ => ⟨gt_r H a.2 _,gt_r H a.2 _⟩) fun u hu _ => by
    --> s r : ℕ;  u : (Fin 2 → Space) → ℝ;  hu : Test u;  x✝ : s = r → Pauli 2 u
    --> ⊢ ∑ a, ∑ b, (if a = b then JJ ↑a else 0) * ((∫ (y : Fin 2 → Space), gt (↑a) (R ↑a) (y 0) * gt (↑a) (R ↑a) (y 1) * u y) * ∫ (y : Fin 2 → Space), gt (↑b) (R ↑b) (y 0) * gt (↑b) (R ↑b) (y 1) * u y) ≤ ∫ (y : Config 2), w2 y * u y ^ 2
    simpa only [ite_mul,zero_mul,sum_ite_eq,mem_univ,if_true,sq] using pair2 H K sep hu
  --> A : ∀ (s r : ℕ), ∑ a, ∑ b, (if a = b then JJ ↑a else 0) * spinRdm₂ 6 ψ s r (gt (↑a) (R ↑a)) (gt (↑a) (R ↑a)) (gt (↑b) (R ↑b)) (gt (↑b) (R ↑b)) ≤ ∑ i with spin 6 i = s, ∑ j with spin 6 j = r ∧ j ≠ i, ∫ (x : Config 11), w2 ![x i, x j] * ψ x ^ 2
  simp only [ite_mul,zero_mul,sum_ite_eq,mem_univ,if_true] at A
  --> A : ∀ (s r : ℕ), ∑ x, JJ ↑x * spinRdm₂ 6 ψ s r (gt (↑x) (R ↑x)) (gt (↑x) (R ↑x)) (gt (↑x) (R ↑x)) (gt (↑x) (R ↑x)) ≤ …
  have B s r (h : s≠r) := (sum_le_sum fun (a : Fin 3) _ => mul_le_mul_of_nonneg_left (holes p t.trial.rapid (gt_r H a.2 (R a)) (gt_n H K a.2 _) h) (Jp K a.2).le).trans (A s r)
  --> B : ∀ (s r : ℕ), s ≠ r → ∑ i, JJ ↑i * (spinRdm₁ 6 ψ s (gt (↑i) (R ↑i)) (gt (↑i) (R ↑i)) + spinRdm₁ 6 ψ r (gt (↑i) (R ↑i)) (gt (↑i) (R ↑i)) - ∫ (x : Config 11), ψ x ^ 2) ≤ ∑ i with spin 6 i = s, ∑ j with spin 6 j = r ∧ j ≠ i, ∫ (x : Config 11), w2 ![x i, x j] * ψ x ^ 2
  have Z s := lift_pairs (ι := Fin 3) (I := ∅) (M := 0) (f := 0) (g := 0) s s p t w2_w (by simp) fun u _ _ => by
    --> s : ℕ;  u : (Fin 2 → Space) → ℝ;  x✝¹ : Test u;  x✝ : s = s → Pauli 2 u
    --> ⊢ ∑ a ∈ ∅, ∑ b ∈ ∅, 0 a b * ((∫ (y : Fin 2 → Space), 0 a (y 0) * 0 a (y 1) * u y) * ∫ (y : Fin 2 → Space), 0 b (y 0) * 0 b (y 1) * u y) ≤ ∫ (y : Config 2), w2 y * u y ^ 2
    rw [sum_empty]; /-> ⊢ 0 ≤ ∫ (y : Config 2), w2 y * u y ^ 2 -/ exact integral_nonneg_of_ae (ae2.mono fun y h => mul_nonneg (wr_pos h) (sq_nonneg _))
  --> Z : ∀ (s : ℕ), ∑ a ∈ ∅, ∑ b ∈ ∅, 0 a b * spinRdm₂ 6 ψ s s (0 a) (0 a) (0 b) (0 b) ≤ ∑ i with spin 6 i = s, ∑ j with spin 6 j = s ∧ j ≠ i, ∫ (x : Config 11), w2 ![x i, x j] * ψ x ^ 2
  simp only [sum_empty] at Z
  --> Z : ∀ (s : ℕ), 0 ≤ …
  have S := sum_pairs_by_spin 6 fun i j => ∫ x, w2 ![x i,x j]*ψ x^2
  --> S : ∑ i, ∑ j < i, ((∫ (x : Config 11), w2 ![x i, x j] * ψ x ^ 2) + ∫ (x : Config 11), w2 ![x j, x i] * ψ x ^ 2) = ∑ s ∈ range 2, ∑ t ∈ range 2, ∑ i with spin 6 i = s, ∑ j with spin 6 j = t ∧ j ≠ i, ∫ (x : Config 11), w2 ![x i, x j] * ψ x ^ 2
  have e (i j : Fin 11) : (∫ x, w2 ![x i,x j]*ψ x^2)+(∫ x, w2 ![x j,x i]*ψ x^2)=2*∫ x, w2 ![x i,x j]*ψ x^2 := by
    have (x : Config 11) : w2 ![x j,x i]=w2 ![x i,x j] := congrArg wr (norm_sub_rev _ _)
    simp only [this,two_mul]
  simp only [e,← mul_sum,sum_range_succ,sum_range_zero,zero_add] at S
  have E g : ∑ i, rdm₁ ψ i g g=spinRdm₁ 6 ψ 0 g g+spinRdm₁ 6 ψ 1 g g := by rw [sum_by_spin 6,sum_range_succ,sum_range_one]; /-> ⊢ ∑ i with spin 6 i = 0, rdm₁ ψ i g g + ∑ i with spin 6 i = 1, rdm₁ ψ i g g = … -/ rfl
  have b := B 1 0 (by omega)
  --> b : ∑ i, JJ ↑i * (spinRdm₁ 6 ψ 1 (gt (↑i) (R ↑i)) (gt (↑i) (R ↑i)) + spinRdm₁ 6 ψ 0 (gt (↑i) (R ↑i)) (gt (↑i) (R ↑i)) - ∫ (x : Config 11), ψ x ^ 2) ≤ ∑ i with spin 6 i = 1, ∑ j with spin 6 j = 0 ∧ j ≠ i, ∫ (x : Config 11), w2 ![x i, x j] * ψ x ^ 2
  simp only [add_comm (spinRdm₁ 6 ψ 1 _ _)] at b
  --> b : ∑ x, JJ ↑x * (spinRdm₁ 6 ψ 0 (gt (↑x) (R ↑x)) (gt (↑x) (R ↑x)) + spinRdm₁ 6 ψ 1 (gt (↑x) (R ↑x)) (gt (↑x) (R ↑x)) - ∫ (x : Config 11), ψ x ^ 2) ≤ …
  simp only [E]; /-> ⊢ ∑ x, JJ ↑x * (spinRdm₁ 6 ψ 0 (gt (↑x) (R ↑x)) (gt (↑x) (R ↑x)) + spinRdm₁ 6 ψ 1 (gt (↑x) (R ↑x)) (gt (↑x) (R ↑x)) - ∫ (x : Config 11), ψ x ^ 2) ≤ … -/ linarith [B 0 1 (by omega),Z 0,Z 1]
lemma lower (H : G.Facts) (C : C.Facts) (K : P.Facts) (F : L.Facts) {R} (n : Near R) : Numerics.total ≤ (molecule 11 6 (nuc R)).groundEnergy := by
  have reg := regular_molecule 11 6 (nuc R)
  --> reg : Regular (molecule 11 6 (nuc R))
  rw [reg.le_groundEnergy_iff_states]
  --> ⊢ ∀ (ψ : (Fin 11 → Space) → ℝ), (molecule 11 6 (nuc R)).IsState ψ → total ≤ (molecule 11 6 (nuc R)).energy ψ
  rintro ψ ⟨s,c,p,N⟩
  --> ψ : (Fin 11 → Space) → ℝ;  s : ContDiff ℝ (↑⊤) ψ;  c : HasCompactSupport ψ
  --> p : (molecule 11 6 (nuc R)).Allowed ψ;  N : ∫ (x : Fin 11 → Space), ψ x ^ 2 = 1
  have t : Test ψ := ⟨s,c⟩
  have A := sum_le_sum (s := univ) fun i _ => oneN H C K F n t i
  --> A : ∑ i, par 1 * ∫ (x : Config 11), ψ x ^ 2 ≤ ∑ i, (((∫ (x : Config 11), gradSqOf i ψ x) / 2 + ∫ (x : Config 11), VV R (x i) * ψ x ^ 2) + (∑ a, AA ↑a * rdm₁ ψ i (hh (↑a) (R ↑a)) (hh (↑a) (R ↑a)) + ∑ a, JJ ↑a * rdm₁ ψ i (gt (↑a) (R ↑a)) (gt (↑a) (R ↑a))))
  have B := pairN H K F n t p
  --> B : ∑ a, JJ ↑a * (∑ i, rdm₁ ψ i (gt (↑a) (R ↑a)) (gt (↑a) (R ↑a)) - ∫ (x : Config 11), ψ x ^ 2) ≤ ∑ i, ∑ j < i, ∫ (x : Config 11), w2 ![x i, x j] * ψ x ^ 2
  have D : ∑ a : Fin 3, AA a*∑ i, rdm₁ ψ i (hh a (R a)) (hh a (R a)) ≤ 2*∑ a ∈ range 3, AA a*nb a := by
    rw [sum_range,mul_sum]; refine sum_le_sum fun a _ => ?_
    --> a : Fin 3;  x✝ : a ∈ univ
    --> ⊢ AA ↑a * ∑ i, rdm₁ ψ i (hh (↑a) (R ↑a)) (hh (↑a) (R ↑a)) ≤ 2 * (AA ↑a * nb ↑a)
    rw [mul_left_comm]
    --> ⊢ AA ↑a * ∑ i, rdm₁ ψ i (hh (↑a) (R ↑a)) (hh (↑a) (R ↑a)) ≤ AA ↑a * (2 * nb ↑a)
    refine mul_le_mul_of_nonneg_left ?_ (div_pos (mul_pos (cwp a) (Jp K a.2)) (sub_pos.2 (K.2.2.2.1 a a.2).2.2)).le
    --> ⊢ ∑ i, rdm₁ ψ i (hh (↑a) (R ↑a)) (hh (↑a) (R ↑a)) ≤ 2 * nb ↑a
    have X s := spinRdm₁_le (up := 6) s p t.trial.rapid (hh_r H a.2 (R a))
    --> X : ∀ (s : ℕ), spinRdm₁ 6 ψ s (hh (↑a) (R ↑a)) (hh (↑a) (R ↑a)) ≤ (∫ (y : Space), hh (↑a) (R ↑a) y ^ 2) * ∫ (x : Config 11), ψ x ^ 2
    simp only [N,spinRdm₁] at X
    --> X : ∀ (s : ℕ), ∑ i with spin 6 i = s, rdm₁ ψ i (hh (↑a) (R ↑a)) (hh (↑a) (R ↑a)) ≤ … * 1
    rw [sum_by_spin 6,sum_range_succ,sum_range_one]; /-> ⊢ ∑ i with spin 6 i = 0, … + ∑ i with spin 6 i = 1, rdm₁ ψ i (hh (↑a) (R ↑a)) (hh (↑a) (R ↑a)) ≤ 2 * nb ↑a -/ linarith [X 0,X 1,hh_n H a.2 (R a)]
  have w1 (i : Fin 11) : Integrable fun x : Config 11 => VV R (x i)*ψ x^2 := by unfold VV pot; /-> ⊢ Integrable (fun x => (∑ a ∈ range 5, (∑ j ∈ range 5, qq a j * softCoulomb (1 / √(par 0 + vv j)) ‖x i - R a‖ - zz a / ‖x i - R a‖)) * ψ x ^ 2) volume -/ fun_prop
  have w3 (i j : Fin 11) : Integrable fun x : Config 11 => w2 ![x i,x j]*ψ x^2 := by
    simp only [w2,wr,Matrix.cons_val_zero,Matrix.cons_val_one]; /-> ⊢ Integrable (fun x => (1 / ‖x j - x i‖ - softCoulomb (1 / √(par 0 + par 0)) ‖x j - x i‖) * ψ x ^ 2) volume -/ fun_prop
  have w := reg.weight
  --> w : Weight (molecule 11 6 (nuc R)).potential
  have i0 : Integrable fun x => c0*ψ x^2 := by fun_prop
  have i1 := integrable_finsetSum univ fun i _ => w1 i
  --> i1 : Integrable (fun a => ∑ i, VV R (a i) * ψ a ^ 2) volume
  have i2 i := integrable_finsetSum (Iio i) fun j _ => w3 i j
  --> i2 : ∀ (i : Fin 11), Integrable (fun a => ∑ i_1 < i, w2 ![a i, a i_1] * ψ a ^ 2) volume
  have i3 := integrable_finsetSum univ fun i _ => i2 i
  --> i3 : Integrable (fun a => ∑ i, ∑ i_1 < i, w2 ![a i, a i_1] * ψ a ^ 2) volume
  have i4 : Integrable fun x => (molecule 11 6 (nuc R)).potential x*ψ x^2 := by fun_prop
  have M := integral_mono ((i0.add i1).add i3) i4 fun x => by
    --> x : Fin 11 → Space
    --> ⊢ (((fun x => c0 * ψ x ^ 2) + fun a => ∑ i, VV R (a i) * ψ a ^ 2) + fun a => ∑ i, ∑ i_1 < i, w2 ![a i, a i_1] * ψ a ^ 2) x ≤ (molecule 11 6 (nuc R)).potential x * ψ x ^ 2
    simpa only [Pi.add_apply,add_mul,sum_mul] using mul_le_mul_of_nonneg_right (potb H F n x) (sq_nonneg (ψ x))
  --> M : ∫ (x : Fin 11 → Space), (((fun x => c0 * ψ x ^ 2) + fun a => ∑ i, VV R (a i) * ψ a ^ 2) + fun a => ∑ i, ∑ i_1 < i, w2 ![a i, a i_1] * ψ a ^ 2) x ≤ ∫ (x : Fin 11 → Space), (molecule 11 6 (nuc R)).potential x * ψ x ^ 2
  rw [integral_add' (i0.add i1) i3,integral_add' i0 i1,integral_const_mul,integral_finsetSum _ fun i _ => w1 i,integral_finsetSum _ fun i _ => i2 i] at M
  --> M : ((c0 * ∫ (a : Fin 11 → Space), ψ a ^ 2) + ∑ i, ∫ (a : Config 11), VV R (a i) * ψ a ^ 2) + ∑ i, ∫ (a : Config 11), … ≤ …
  simp only [fun i => integral_finsetSum (Iio i) fun j _ => w3 i j] at M
  --> M : … + ∑ x, ∑ i < x, ∫ (a : Config 11), w2 ![a x, a i] * ψ a ^ 2 ≤ …
  have i5 i : Integrable fun x => gradSqOf i ψ x/2 := by unfold gradSqOf; /-> ⊢ Integrable (fun x => (∑ k, pd (unitOf i k) ψ x ^ 2) / 2) volume -/ fun_prop
  have k x : kinetic (molecule 11 6 (nuc R)).mass ψ x=∑ i, gradSqOf i ψ x/2 := by simp [kinetic_eq,molecule]
  simp only [Particles.energy,k]
  --> ⊢ total ≤ ∫ (x : Fin 11 → Space), ∑ i, gradSqOf i ψ x / 2 + (molecule 11 6 (nuc R)).potential x * ψ x ^ 2
  rw [integral_add (integrable_finsetSum _ fun i _ => i5 i) i4,integral_finsetSum _ fun i _ => i5 i]
  --> ⊢ total ≤ (∑ i, ∫ (a : Config 11), gradSqOf i ψ a / 2) + ∫ (a : Config 11), (molecule 11 6 (nuc R)).potential a * ψ a ^ 2
  simp only [sum_add_distrib,sum_comm (s := (univ : Finset (Fin 11))) (t := (univ : Finset (Fin 3))),N,mul_one,sum_const,card_univ,Fintype.card_fin,nsmul_eq_mul,Nat.cast_ofNat,← mul_sum] at A
  --> A : 11 * par 1 ≤ (∑ x, (∫ (x_1 : Config 11), gradSqOf x ψ x_1) / 2 + ∑ x, ∫ (x_1 : Config 11), VV R (x_1 x) * ψ x_1 ^ 2) + (∑ x, AA ↑x * ∑ i, rdm₁ ψ i (hh (↑x) (R ↑x)) (hh (↑x) (R ↑x)) + ∑ x, JJ ↑x * ∑ i, rdm₁ ψ i (gt (↑x) (R ↑x)) (gt (↑x) (R ↑x)))
  simp only [N,mul_sub,mul_one,sum_sub_distrib,c0,cc] at B M
  --> B : ∑ x, JJ ↑x * ∑ i, rdm₁ ψ i (gt (↑x) (R ↑x)) (gt (↑x) (R ↑x)) - ∑ x, JJ ↑x ≤ …
  --> M : (∑ a ∈ range 5, ∑ b ∈ range a, pb a b - (∑ a ∈ range 5, ∑ j ∈ range 5, ∑ k ∈ range 5, qq a j * softCoulomb (1 / √(vv j + vv k)) 0 * qq a k) / 2 - 11 * (1 / √(2 * π * par 0)) + …) + … ≤ …
  simp only [Numerics.total,sf_eq,integral_div,sum_range JJ]
  --> ⊢ 11 * par 1 - 11 * (1 / √(2 * π * par 0)) - 2 * ∑ a ∈ range 3, AA a * nb a - ∑ i, JJ ↑i + ∑ a ∈ range 5, ∑ b ∈ range a, pb a b - (∑ x ∈ range 5, ∑ x_1 ∈ range 5, ∑ x_2 ∈ range 5, qq x x_1 * softCoulomb (1 / √(vv x_1 + vv x_2)) 0 * qq x x_2) / 2 ≤ ∑ x, (∫ (a : Config 11), gradSqOf x ψ a) / 2 + …
  linarith
lemma fin (H : G.Facts) (C : C.Facts) (K : P.Facts) (F : L.Facts) (U : U.Facts) {l h : ℝ} (hl : l ≤ Numerics.total) (hh : par 2 ≤ h) : Claim l ∧ ¬Claim h := by
  have S (a : Fin 5) : sites a=SS a := by
    ext k
    --> k : Fin 3  ⊢ (sites a).ofLp k = (SS ↑a).ofLp k
    simp only [SS,F.1 a a.2 k k.2]
    --> ⊢ (sites a).ofLp k = (↑(st ↑a ↑k) - 65536) / 1000
    fin_cases a <;> fin_cases k <;> norm_num [sites,st]
  have E (R : ℕ → Space) : energyAt (fun a => R a)=(molecule 11 6 (nuc R)).groundEnergy := by
    simp only [energyAt,surface,nuc,nucleiOf,eta3]
    --> ⊢ (molecule 11 6 (List.ofFn fun a => (![4, 3, 3, 1, 1] a, R ↑a))).groundEnergy = (molecule 11 6 (List.map (fun a => (zz a, R a)) (List.range 5))).groundEnergy
    rfl
  have B : ∀ e ∈ energyAt '' {R | ∀ a, ‖R a-sites a‖ ≤ 0.15}, l ≤ e := by
    rintro _ ⟨R,n,rfl⟩
    --> R : Fin 5 → Space;  n : R ∈ {R | ∀ (a : Fin 5), ‖R a - sites a‖ ≤ 0.15}  ⊢ l ≤ energyAt R
    have e (a : Fin 5) : Fin.ofNat 5 a=a := by simp
    have := lower H C K F (R := fun a => R (Fin.ofNat 5 a)) fun a ha => by
      --> a : ℕ;  ha : a < 5  ⊢ ‖(fun a => R (Fin.ofNat 5 a)) a - SS a‖ ≤ 0.15
      have := n ⟨a,ha⟩
      --> this : ‖R ⟨a, ha⟩ - sites ⟨a, ha⟩‖ ≤ 0.15
      rw [S] at this; /-> this : ‖R ⟨a, ha⟩ - SS ↑⟨a, ha⟩‖ ≤ 0.15 -/ simpa only [e ⟨a,ha⟩] using this
    --> this : total ≤ (molecule 11 6 (nuc fun a => R (Fin.ofNat 5 a))).groundEnergy
    rw [← E] at this; simp only [e] at this; /-> this : total ≤ energyAt fun a => R a -/ exact hl.trans this
  have M : (molecule 11 6 (nucleiOf 5 zz nx)).groundEnergy ∈ energyAt '' {R | ∀ a, ‖R a-sites a‖ ≤ 0.15} := by
    refine ⟨fun a => pt (nx a),fun a => ?_,rfl⟩
    --> a : Fin 5  ⊢ ‖(fun a => pt (nx ↑a)) a - sites a‖ ≤ 0.15
    simpa [S,EuclideanSpace.norm_eq,sum_range,pt_a,SS,cx] using F.2.2.2.2.2.1 a a.2
  exact ⟨le_csInf ⟨_,M⟩ B,not_le.2 (((csInf_le ⟨l,B⟩ M).trans_lt (upper U)).trans_le hh)⟩
end W
end
end

-- Module Main
def Main.Facts : Prop :=
  ((-(37.0463 : ℝ)) ≤ (Numerics.«total»)) ∧
  ((Numerics.«par» (2 : ℕ)) ≤ (-(30.5126 : ℝ))) ∧
  True
theorem Facts.G (h : _root_.Facts) : G.Facts :=
  ⟨h.1, h.2.1, h.2.2.1, h.2.2.2.1, trivial⟩
theorem Facts.C (h : _root_.Facts) : C.Facts :=
  ⟨h.2.2.2.2.1, h.2.2.2.2.2.1, h.2.2.2.2.2.2.1, h.2.2.2.2.2.2.2.1, trivial⟩
theorem Facts.P (h : _root_.Facts) : P.Facts := …  -- left out, as it's much like another proof
theorem Facts.U (h : _root_.Facts) : U.Facts :=
  ⟨h.2.2.2.2.2.2.2.2.2.2.2.2.2.2.1, h.2.2.2.2.2.2.2.2.2.2.2.2.2.2.2.1, h.2.2.2.2.2.2.2.2.2.2.2.2.2.2.2.2.1, trivial⟩
theorem Facts.L (h : _root_.Facts) : L.Facts := …  -- left out, as it's much like another proof
theorem Facts.Main (h : _root_.Facts) : Main.Facts := …  -- left out, as it's much like another proof
section
theorem main : Facts → Claim (-37.0463) ∧ ¬Claim (-30.5126) :=
  fun h => W.fin h.G h.C h.P h.L h.U (by linarith [h.Main.1]) (by linarith [h.Main.2.1])
end
```
